# The shift of BeBH₂⁺ in a weak magnetic field: bounds proved in Lean

## Problem

I want rigorous lower and upper bounds on the change in the energy of the ion BeBH₂⁺ (SMILES [BeH][BH+]) when a magnetic field is switched on, in hartree. The field is uniform, along z, and of strength 0.017 in atomic units (one unit is 235,052 tesla). The change is the lowest energy with the field minus the lowest without it. In both, half of the spins point along z and half against it, so only the electrons' motion contributes. Otherwise the Hamiltonian is the nonrelativistic Coulomb one, with fixed point nuclei, and the energy includes their repulsion. The Lean file below gives their positions in bohr.

## Result

The exact value is between -0.50631 and 0.278101.

## The claim in Lean 4

```lean
import Mathlib

open MeasureTheory

abbrev Space := EuclideanSpace ℝ (Fin 3)

/-- `N` quantum particles: their masses, their potential energy, and a condition on their wave function. -/
structure Particles (N : ℕ) where
  mass : Fin N → ℝ
  potential : (Fin N → Space) → ℝ
  Allowed : ((Fin N → Space) → ℝ) → Prop

def Particles.IsState {N : ℕ} (S : Particles N) (ψ : (Fin N → Space) → ℝ) : Prop :=
  ContDiff ℝ (⊤ : ℕ∞) ψ ∧ HasCompactSupport ψ ∧ S.Allowed ψ ∧ ∫ x, ψ x ^ 2 = 1

noncomputable def kinetic {N : ℕ} (mass : Fin N → ℝ) (ψ : (Fin N → Space) → ℝ)
    (x : Fin N → Space) : ℝ :=
  ∑ i, ∑ k, fderiv ℝ ψ x (Pi.single i (EuclideanSpace.single k 1)) ^ 2 / (2 * mass i)

noncomputable def Particles.energy {N : ℕ} (S : Particles N) (ψ : (Fin N → Space) → ℝ) : ℝ :=
  ∫ x, (kinetic S.mass ψ x + S.potential x * ψ x ^ 2)

noncomputable def Particles.groundEnergy {N : ℕ} (S : Particles N) : ℝ :=
  sInf (S.energy '' {ψ | S.IsState ψ})

/-- The Pauli principle for electrons, of which the first `up` have spin up and the rest spin down. -/
def Pauli {N : ℕ} (up : ℕ) (ψ : (Fin N → Space) → ℝ) : Prop :=
  ∀ i j : Fin N, i ≠ j → (i.val < up ↔ j.val < up) → ∀ x, ψ (x ∘ Equiv.swap i j) = -ψ x

/-- The Coulomb energy of electrons at `x`, among nuclei given as (charge, position). -/
noncomputable def coulomb {N : ℕ} (nuclei : List (ℝ × Space)) (x : Fin N → Space) : ℝ :=
  ∑ i, ((∑ j ∈ Finset.Iio i, 1 / ‖x i - x j‖) - (nuclei.map fun n => n.1 / ‖x i - n.2‖).sum)

/-- The Coulomb repulsion of the nuclei, with each pair counted once. -/
noncomputable def nuclearRepulsion : List (ℝ × Space) → ℝ
  | [] => 0
  | n :: rest => (rest.map fun m => n.1 * m.1 / ‖n.2 - m.2‖).sum + nuclearRepulsion rest

/-- `N` electrons, `up` of them with spin up, among fixed nuclei. -/
noncomputable def molecule (N up : ℕ) (nuclei : List (ℝ × Space)) : Particles N where
  mass _ := 1
  potential x := coulomb nuclei x + nuclearRepulsion nuclei
  Allowed := Pauli up

/-- The same particles, with a further condition on their wave function. -/
def Particles.restrict {N : ℕ} (S : Particles N) (P : ((Fin N → Space) → ℝ) → Prop) : Particles N :=
  { S with Allowed := fun ψ => S.Allowed ψ ∧ P ψ }

/-- The same particles, with `V` added to their potential energy. -/
def Particles.perturb {N : ℕ} (S : Particles N) (V : (Fin N → Space) → ℝ) : Particles N :=
  { S with potential := fun x => S.potential x + V x }

/-- The energy levels, by the min-max principle. They are counted from 0, with multiplicity. -/
noncomputable def Particles.level {N : ℕ} (S : Particles N) (k : ℕ) : ℝ :=
  sInf {E | ∃ ψ : Fin (k + 1) → (Fin N → Space) → ℝ, ∀ c : Fin (k + 1) → ℝ, ∑ a, c a ^ 2 = 1 →
    S.IsState (∑ a, c a • ψ a) ∧ S.energy (∑ a, c a • ψ a) ≤ E}

noncomputable def mean {N : ℕ} (f ψ : (Fin N → Space) → ℝ) : ℝ :=
  ∫ x, f x * ψ x ^ 2

/-- The value of `A` in the ground state, or its least value if there are several: the lower limit of
`A ψ` as the energy of `ψ` tends to the lowest. -/
noncomputable def Particles.groundValue {N : ℕ} (S : Particles N) (A : ((Fin N → Space) → ℝ) → ℝ) : ℝ :=
  sSup {a | ∃ ε > 0, ∀ ψ, S.IsState ψ → S.energy ψ ≤ S.groundEnergy + ε → a ≤ A ψ}

/-- The lowest energy of particles of charge -1 in a magnetic field with vector potential `A`, without
their spins' energy. The wave function is complex. -/
noncomputable def Particles.magneticEnergy {N : ℕ} (S : Particles N) (A : Space → Space) : ℝ :=
  sInf {E | ∃ ψ : (Fin N → Space) → ℂ, ContDiff ℝ (⊤ : ℕ∞) ψ ∧ HasCompactSupport ψ ∧
    S.Allowed (fun x => (ψ x).re) ∧ S.Allowed (fun x => (ψ x).im) ∧ (∫ x, ‖ψ x‖ ^ 2) = 1 ∧
    E = ∫ x, ((∑ i, ∑ k, ‖fderiv ℝ ψ x (Pi.single i (EuclideanSpace.single k 1)) +
      Complex.I * (A (x i) k : ℝ) * ψ x‖ ^ 2 / (2 * S.mass i)) + S.potential x * ‖ψ x‖ ^ 2)}

/-- The lowest energy in a uniform field `B` along z, if `up` of the `N` electrons have spin along it. -/
noncomputable def energyInField (B : ℝ) (N up : ℕ) (nuclei : List (ℝ × Space)) : ℝ :=
  (molecule N up nuclei).magneticEnergy (fun r => !₂[-B * r 1 / 2, B * r 0 / 2, 0]) +
    B * ((up : ℝ) - (N : ℝ) / 2)

noncomputable def nuclei : List (ℝ × Space) :=
  [(4, !₂[-1.996, 0, 0]), (5, !₂[1.699, 0, 0]), (1, !₂[-4.46, 0, 0]),
   (1, !₂[3.947, 0, 0])]

noncomputable def quantity : ℝ :=
  energyInField 0.017 10 5 nuclei - (molecule 10 5 nuclei).groundEnergy

def Claim (bound : ℝ) : Prop :=
  bound ≤ quantity
```

No numerical facts are assumed, so `Facts` below is just `True`.

## Proof

Comments that start with `-->` or `/->` are Lean's own output: what is new in the first goal and its hypotheses before the next tactic, apart from very long entries. In them, … is a subterm that hasn't changed since that goal or hypothesis was last shown.

```lean
noncomputable section
open Filter Topology
abbrev X := Fin 10 → Space
abbrev Di := Fin 10 × Fin 3
def ee (d:Di) : X := Pi.single d.1 (EuclideanSpace.single d.2 1)
notation "Sm" => ContDiff ℝ ((⊤:ℕ∞):WithTop ℕ∞)
def VV : X → ℝ := (molecule 10 5 nuclei).potential
@[fun_prop] lemma mV : Measurable VV := by
  unfold VV molecule coulomb nuclei
  --> ⊢ Measurable { mass := fun x => 1, potential := fun x => ∑ i, (∑ j < i, 1 / ‖x i - x j‖ - (List.map (fun n => n.1 / ‖x i - n.2‖) [(4, !₂[-1.996, 0, 0]), (5, !₂[1.699, 0, 0]), (1, !₂[-4.46, 0, 0]), (1, !₂[3.947, 0, 0])]).sum) + nuclearRepulsion [(4, !₂[-1.996, 0, 0]), (5, !₂[1.699, 0, 0]), (1, !₂[-4.46, 0, 0]), (1, !₂[3.947, 0, 0])], Allowed := Pauli 5 }.potential
  simp only [List.map,List.sum_cons,List.sum_nil]
  --> ⊢ Measurable fun x => ∑ i, (∑ j < i, 1 / ‖x i - x j‖ - (4 / ‖x i - !₂[-1.996, 0, 0]‖ + (5 / ‖x i - !₂[1.699, 0, 0]‖ + (1 / ‖x i - !₂[-4.46, 0, 0]‖ + (1 / ‖x i - !₂[3.947, 0, 0]‖ + 0))))) + …
  fun_prop
def Sy {T:Type} (f:X→T) := ∀ (σ:Equiv.Perm (Fin 10)) x, f (x∘σ)=f x
structure Good (f:X→ℂ) : Prop where
  s : Sm f
  c : HasCompactSupport f
  p : ∀ i j:Fin 10, i≠j → (i.val<5 ↔ j.val<5) → ∀ x, f (x∘Equiv.swap i j) = -f x
  v : Integrable fun x=>VV x*‖f x‖^2
lemma ns (z:ℂ) : ‖z‖^2=z.re^2+z.im^2 := by rw [Complex.sq_norm,Complex.normSq_apply];ring
lemma Good.mul {f F:X→ℂ} (h:Good f) (s:Sm F) (y:Sy F) : Good fun x=>F x*f x := by
  refine ⟨s.mul h.s,h.c.mul_left,fun i j a b x=>by simp [y _ x,h.p i j a b],?_⟩
  --> ⊢ Integrable (fun x => VV x * ‖F x * f x‖ ^ 2) volume
  have c:=s.continuous
  --> c : Continuous F
  have c2:=h.s.continuous
  --> c2 : Continuous f
  obtain ⟨C,hC⟩:=h.c.exists_bound_of_continuousOn c.continuousOn
  --> C : ℝ;  hC : ∀ x ∈ tsupport f, ‖F x‖ ≤ C
  refine (h.v.norm.const_mul (C^2)).mono' (Measurable.aestronglyMeasurable (by fun_prop)) (.of_forall fun x=>?_)
  --> x : X  ⊢ ‖VV x * ‖F x * f x‖ ^ 2‖ ≤ C ^ 2 * ‖VV x * ‖f x‖ ^ 2‖
  by_cases z:f x=0
  --> z : f x = 0
  · simp [z]
  --> z : ¬f x = 0
  have:=hC x (subset_tsupport _ z)
  --> this : ‖F x‖ ≤ C
  simp only [norm_mul,norm_pow,norm_norm,mul_pow]
  --> ⊢ ‖VV x‖ * (‖F x‖ ^ 2 * ‖f x‖ ^ 2) ≤ C ^ 2 * (‖VV x‖ * ‖f x‖ ^ 2)
  rw [mul_left_comm];/-> ⊢ ‖F x‖ ^ 2 * (‖VV x‖ * ‖f x‖ ^ 2) ≤ C ^ 2 * (‖VV x‖ * ‖f x‖ ^ 2) -/ gcongr
def en (A:X→Di→ℝ) (U:X→ℝ) (f:X→ℂ) (x:X) : ℝ :=
  (∑ d,‖fderiv ℝ f x (ee d)+Complex.I*(A x d:ℝ)*f x‖^2/2)+U x*‖f x‖^2
lemma ien {A U f} (a:∀d,Continuous fun x=>A x d) (u:Continuous U) (s:Sm f) (c:HasCompactSupport f) : Integrable (en A U f) := by
  have:=s.continuous
  --> this : Continuous f
  have:=s.continuous_fderiv (by simp)
  --> this : Continuous (fderiv ℝ f)
  refine Continuous.integrable_of_hasCompactSupport (by unfold en;fun_prop) (.intro c fun x h=>?_)
  --> x : X;  h : x ∉ tsupport f  ⊢ en A U f x = 0
  simp [en,image_eq_zero_of_notMem_tsupport h,fderiv_of_notMem_tsupport ℝ h]
lemma Good.i {A U f} (h:Good f) (a:∀d,Continuous fun x=>A x d) (u:Continuous U) : Integrable (en A (fun x=>VV x+U x) f) :=
  ((ien a u h.s h.c).add h.v).congr (.of_forall fun x=>by simp only [en,Pi.add_apply];/-> ⊢ ∑ d, ‖(fderiv ℝ f x) (ee d) + Complex.I * ↑(A x d) * f x‖ ^ 2 / 2 + U x * ‖f x‖ ^ 2 + VV x * ‖f x‖ ^ 2 = ∑ d, ‖(fderiv ℝ f x) (ee d) + Complex.I * ↑(A x d) * f x‖ ^ 2 / 2 + (VV x + U x) * ‖f x‖ ^ 2 -/ ring)
structure Low (A:X→Di→ℝ) (U:X→ℝ) : Prop where
  a : ∀d,Continuous fun x=>A x d
  u : Continuous U
  p : ∀f,Good f→0≤∫x,en A (fun x=>VV x+U x) f x
lemma Low.mono {A U A' U'} (h:Low A U) (a:∀x d,A x d=A' x d) (c:Continuous U') (u:∀x,U x≤U' x) : Low A' U' := by
  obtain rfl:A=A':=funext₂ a
  --> ⊢ Low A U'
  refine ⟨h.a,c,fun f g=>(h.p f g).trans (integral_mono (g.i h.a h.u) (g.i h.a c) fun x=>?_)⟩
  --> f : X → ℂ;  g : Good f;  x : X  ⊢ en A (fun x => VV x + U x) f x ≤ en A (fun x => VV x + U' x) f x
  simp only [en];gcongr;/-> ⊢ U x ≤ U' x -/ exact u x
def ga (t:ℝ) := Real.exp (-(1/2)*t^2)
def ZZ := ∫t,ga t
lemma gi (n:ℕ) : Integrable fun t=>t^n*ga t := by
  simpa [ga] using integrable_rpow_mul_exp_neg_mul_sq (b:=1/2) (by norm_num) (s:=n) (by linarith [n.cast_nonneg (α:=ℝ)])
lemma zp : 0<ZZ := by unfold ZZ ga;rw [integral_gaussian];/-> ⊢ 0 < √(Real.pi / (1 / 2)) -/ positivity
lemma gp (a b c d e:ℝ) : Integrable fun t=>(a+b*t+c*t^2+d*t^3+e*t^4)*ga t :=
  ((((((gi 0).const_mul a).add ((gi 1).const_mul b)).add ((gi 2).const_mul c)).add ((gi 3).const_mul d)).add ((gi 4).const_mul e)).congr (.of_forall fun x=>by simp only [Pi.add_apply];/-> ⊢ a * (x ^ 0 * ga x) + b * (x ^ 1 * ga x) + c * (x ^ 2 * ga x) + d * (x ^ 3 * ga x) + e * (x ^ 4 * ga x) = (a + b * x + c * x ^ 2 + d * x ^ 3 + e * x ^ 4) * ga x -/ ring)
def HI (f:ℝ→ℝ) (v:ℝ) := Integrable f ∧ ∫t,f t=ZZ*v
lemma HI.co {f g a b} (h:HI f a) (p:∀t,f t=g t) (q:a=b) : HI g b := by rwa [←funext p,←q]
lemma HI.add {f g a b} (h:HI f a) (k:HI g b) : HI (fun t=>f t+g t) (a+b) := ⟨h.1.add k.1,by rw [integral_add h.1 k.1,h.2,k.2,mul_add]⟩
lemma g0 (a:ℝ) : HI (fun t=>ga t*a) a := ⟨by simpa using (gi 0).mul_const a,integral_mul_const _ _⟩
lemma g2 (a b c:ℝ) : HI (fun t=>ga t*((a+b*t+c*(t^2-1))^2/2)) ((a^2+b^2+2*c^2)/2) := by
  have k (a b c d:ℝ) : HI (fun t=>(b+(2*c-a)*t+(3*d-b)*t^2+(-c)*t^3+(-d)*t^4)*ga t) 0 := by
    refine ⟨gp _ _ _ _ _,?_⟩
    --> ⊢ ∫ (t : ℝ), (fun t => (b + (2 * c - a) * t + (3 * d - b) * t ^ 2 + -c * t ^ 3 + -d * t ^ 4) * ga t) t = ZZ * 0
    rw [mul_zero]
    --> ⊢ ∫ (t : ℝ), (fun t => (b + (2 * c - a) * t + (3 * d - b) * t ^ 2 + -c * t ^ 3 + -d * t ^ 4) * ga t) t = 0
    refine integral_eq_zero_of_hasDerivAt_of_integrable (fun t=>?_) (gp _ _ _ _ _) (gp a b c d 0)
    --> t : ℝ  ⊢ HasDerivAt (fun t => (a + b * t + c * t ^ 2 + d * t ^ 3 + 0 * t ^ 4) * ga t) (… * ga t) t
    have i:=hasDerivAt_id' t
    --> i : HasDerivAt (fun x => x) 1 t
    refine ((((((i.const_mul b).const_add a).fun_add ((i.fun_pow 2).const_mul c)).fun_add ((i.fun_pow 3).const_mul d)).fun_add ((i.fun_pow 4).const_mul 0)).fun_mul ((i.fun_pow 2).const_mul (-(1/2))).exp).congr_deriv ?_
    --> ⊢ (b * 1 + c * (↑2 * t ^ (2 - 1) * 1) + d * (↑3 * t ^ (3 - 1) * 1) + 0 * (↑4 * t ^ (4 - 1) * 1)) * Real.exp (-(1 / 2) * t ^ 2) + … * (Real.exp (-(1 / 2) * t ^ 2) * (-(1 / 2) * (↑2 * t ^ (2 - 1) * 1))) = … * ga t
    simp [ga];/-> ⊢ (b + c * (2 * t) + d * (3 * t ^ 2)) * Real.exp (-(2⁻¹ * t ^ 2)) + -((a + b * t + c * t ^ 2 + d * t ^ 3) * (Real.exp (-(2⁻¹ * t ^ 2)) * t)) = (… + -(c * t ^ 3) + -(d * t ^ 4)) * Real.exp (-(2⁻¹ * t ^ 2)) -/ ring
  exact ((k (-a*b-b*c) (-(b^2+2*a*c+c^2)/2) (-b*c) (-c^2/2)).add (g0 ((a^2+b^2+2*c^2)/2))).co (fun t=>by ring) (by ring)
lemma HI.sum {f:Di→ℝ→ℝ} {a:Di→ℝ} (h:∀d,HI (f d) (a d)) : HI (fun t=>∑d,f d t) (∑d,a d) :=
  ⟨integrable_finset_sum _ fun d _=>(h d).1,by rw [integral_finset_sum _ fun d _=>(h d).1,Finset.mul_sum];/-> ⊢ ∑ i, ∫ (a : ℝ), f i a = ∑ i, ZZ * a i -/ simp only [(h _).2]⟩
lemma HI.sc {f a} (h:HI f a) (m s:ℝ) (p:0< s) : HI (fun t=>f ((t-m)/s)/s) a := by
  refine ⟨((h.1.comp_div p.ne').comp_sub_right m).div_const s,?_⟩
  --> ⊢ ∫ (t : ℝ), (fun t => f ((t - m) / s) / s) t = ZZ * a
  rw [integral_div,integral_sub_right_eq_self (fun t=>f (t/s)),Measure.integral_comp_div,h.2,abs_of_pos p,smul_eq_mul];/-> ⊢ s * (ZZ * a) / s = ZZ * a -/ field_simp
section
variable {T:Type} [NormedAddCommGroup T] [NormedSpace ℝ T]
lemma ld {f:X→T} (s:Sm f) (x v:X) : HasDerivAt (fun t:ℝ=>f (x+t•v)) (fderiv ℝ f x v) 0 :=
  (s.differentiable (by simp) x).hasFDerivAt.hasLineDerivAt v
end
@[fun_prop] lemma sof : Sm (fun x:ℝ=>(x:ℂ)) := Complex.ofRealCLM.contDiff
def D (f:X→ℝ) (x:X) (d:Di) := fderiv ℝ f x (ee d)
lemma cD {f} (s:Sm f) (d) : Continuous fun x=>D f x d := (s.continuous_fderiv (by simp)).clm_apply continuous_const
def lin (c:Di→ℝ) (x:X) := ∑d,c d*x d.1 d.2
@[fun_prop] lemma sco (i k) : Sm fun x:X=>x i k := by fun_prop
@[fun_prop] lemma slin (c) : Sm (lin c) := by unfold lin;/-> ⊢ ContDiff ℝ ↑⊤ fun x => ∑ d, c d * (x d.1).ofLp d.2 -/ fun_prop
lemma eea (d:Di) (i k) : ee d i k=if (i,k)=d then 1 else 0 := by
  by_cases h:i=d.1 <;> simp [ee,h,Prod.ext_iff]
lemma dlin (c x d) : HasDerivAt (fun t:ℝ=>lin c (x+t•ee d)) (c d) 0 := by
  simpa [lin,eea,mul_add,Finset.sum_add_distrib] using ((hasDerivAt_id' (0:ℝ)).const_mul (c d)).const_add (lin c x)
lemma fub {K N:X→ℝ→ℝ} {k n U:X→ℝ} (mk:Measurable fun p:X×ℝ=>K p.1 p.2+U p.1*N p.1 p.2)
 (hk:∀x,HI (K x) (k x)) (hn:∀x,HI (N x) (n x)) (pk:∀x t,0≤K x t) (pn:∀x t,0≤N x t)
 (ik:Integrable k) (iu:Integrable fun x=>U x*n x) (h:∀t,0≤∫x,K x t+U x*N x t) : 0≤∫x,k x+U x*n x := by
  have H (x u) : HI (fun t=>K x t+u*N x t) (k x+u*n x) := (hk x).add ⟨(hn x).1.const_mul u,by rw [integral_const_mul,(hn x).2];/-> x : X;  u : ℝ  ⊢ u * (ZZ * n x) = ZZ * (u * n x) -/ ring⟩
  have I:Integrable (fun p:X×ℝ=>K p.1 p.2+U p.1*N p.1 p.2) (volume.prod volume) := by
    refine (integrable_prod_iff mk.aestronglyMeasurable).2 ⟨.of_forall fun x=>(H x (U x)).1,?_⟩
    --> ⊢ Integrable (fun x => ∫ (y : ℝ), ‖K (x, y).1 (x, y).2 + U (x, y).1 * N (x, y).1 (x, y).2‖ ∂volume) volume
    refine ((ik.add iu.abs).const_mul ZZ).mono' mk.aestronglyMeasurable.norm.integral_prod_right' (.of_forall fun x=>?_)
    --> x : X  ⊢ ‖…‖ ≤ ZZ * (k + fun a => |U a * n a|) x
    refine (norm_integral_le_of_norm_le (H x |U x|).1 (.of_forall fun t=>?_)).trans ?_
    --> t : ℝ  ⊢ ‖‖K (x, t).1 (x, t).2 + U (x, t).1 * N (x, t).1 (x, t).2‖‖ ≤ K x t + |U x| * N x t
    · simpa [abs_of_nonneg (pk x t),abs_of_nonneg (pn x t)] using abs_add_le (K x t) (U x*N x t)
    --> ⊢ ∫ (x_1 : ℝ), K x x_1 + |U x| * N x x_1 ≤ ZZ * (k + fun a => |U a * n a|) x
    · have:=zp
      --> this : 0 < ZZ
      rw [(H _ _).2];simp only [Pi.add_apply,abs_mul];gcongr;/-> ⊢ n x ≤ |n x| -/ exact le_abs_self _
  have:0≤∫t,∫x,K x t+U x*N x t:=integral_nonneg h
  rw [←integral_integral_swap (f:=fun x t=>K x t+U x*N x t) I] at this
  --> this : 0 ≤ ∫ (x : X) (y : ℝ), K x y + U x * N x y
  simp only [(H _ _).2,integral_const_mul] at this
  --> this : 0 ≤ ZZ * ∫ (a : X), k a + U a * n a
  exact nonneg_of_mul_nonneg_right this zp
macro "cx" : tactic => `(tactic|simp only [ns,Complex.add_re,Complex.add_im,Complex.mul_re,Complex.mul_im,Complex.ofReal_re,Complex.ofReal_im,Complex.I_re,Complex.I_im,zero_mul,mul_zero,add_zero,zero_add,sub_zero,one_mul])
set_option maxHeartbeats 3000000
lemma step {A U} (L:Low A U) {q r m s W:X→ℝ} (c:X→Di→ℝ) (hq:Sm q) (hr:Sm r) (hm:Sm m) (hs:Sm s)
 (yq:Sy q) (yr:Sy r) (ym:Sy m) (ys:Sy s) (sp:∀x,0< s x) (one:∀x,q x^2+r x^2=1)
 (loc:∀x,(∀ᶠ y in 𝓝 x,q y=0) ∨ ((∀ᶠ y in 𝓝 x,c y=c x) ∧ ∀σ:Equiv.Perm (Fin 10),lin (c (x∘σ)) (x∘σ)=lin (c x) x))
 (cW:Continuous W) (hW:∀x,∑d,(D q x d^2+D r x d^2+q x^2*((D m x d/s x)^2/4+(D s x d/s x)^2/2)+c x d^2*(q x^2*(m x^2+s x^2)-(q x^2*m x)^2))/2≤W x) :
 Low (fun x d=>A x d+q x^2*m x*c x d) (fun x=>U x+W x) := by
  have sn:=fun x=>(sp x).ne'
  --> sn : ∀ (x : X), s x ≠ 0
  have:=hq.continuous;have:=hm.continuous;have:=hs.continuous
  --> this✝¹ : Continuous q;  this✝ : Continuous m;  this : Continuous s
  have:=cD hq;have:=cD hm;have:=cD hs;have:=L.a;have:=L.u
  --> this✝³ : ∀ (d : Di), Continuous fun x => D q x d;  this✝² : ∀ (d : Di), Continuous fun x => D m x d
  --> this✝¹ : ∀ (d : Di), Continuous fun x => D s x d;  this✝ : ∀ (d : Di), Continuous fun x => A x d
  --> this : Continuous U
  obtain ⟨n,hn⟩:∃n:X→Di→ℝ,∀x d,n x d=q x*c x d:=⟨_,fun _ _=>rfl⟩
  have cn (d):Continuous fun x=>n x d := continuous_iff_continuousAt.2 fun x=>by
    --> d : Di;  x : X  ⊢ ContinuousAt (fun x => n x d) x
    refine (hq.continuous.mul_const (c x d)).continuousAt.congr ?_
    --> ⊢ (fun x_1 => q x_1 * c x d) =ᶠ[𝓝 x] fun x => n x d
    rcases loc x with h|⟨h,_⟩ <;> exact h.mono fun y e=>by simp [hn,e]
  have ca (d):Continuous fun x=>A x d+q x^2*m x*c x d :=
    (show Continuous fun x=>A x d+q x*m x*n x d by fun_prop).congr fun x=>by rw [hn];/-> d : Di;  x : X  ⊢ A x d + q x * m x * (q x * c x d) = A x d + q x ^ 2 * m x * c x d -/ ring
  refine ⟨ca,L.u.add cW,fun f g=>?_⟩
  --> f : X → ℂ;  g : Good f
  --> ⊢ 0 ≤ ∫ (x : X), en (fun x d => A x d + q x ^ 2 * m x * c x d) (fun x => VV x + (U x + W x)) f x
  have:=g.s.continuous;have:=g.s.continuous_fderiv (by simp)
  --> this✝ : Continuous f;  this : Continuous (fderiv ℝ f)
  let E (b:Di→ℝ) (t:ℝ) (x:X):ℂ:=Complex.exp ((-(1/4)*((t-m x)/s x)^2-Real.log (s x)/2:ℝ)+Complex.I*(t*lin b x:ℝ))
  have sE (b t):Sm fun x=>(q x:ℂ)*E b t x := by
    have:=hs.log sn
    --> this : ContDiff ℝ ↑⊤ fun x => Real.log (s x)
    have k:Sm fun x=>(t-m x)/s x:=(contDiff_const.sub hm).div hs sn
    exact (sof.comp hq).mul ((sof.comp ((contDiff_const.mul (k.pow 2)).sub (this.div_const 2))).add (contDiff_const.mul (sof.comp (contDiff_const.mul (slin b))))).cexp
  have nE (b t x):‖E b t x‖^2=ga ((t-m x)/s x)/s x := by
    simp only [E,Complex.norm_exp];cx
    --> ⊢ Real.exp (-(1 / 4) * ((t - m x) / s x) ^ 2 - Real.log (s x) / 2) ^ 2 = ga ((t - m x) / s x) / s x
    rw [sq,←Real.exp_add,ga,eq_div_iff (sn x)]
    --> ⊢ Real.exp (-(1 / 4) * ((t - m x) / s x) ^ 2 - Real.log (s x) / 2 + …) * s x = Real.exp (-(1 / 2) * ((t - m x) / s x) ^ 2)
    conv_lhs => rhs;rw [←Real.exp_log (sp x)]
    --> ⊢ … * Real.exp (Real.log (s x)) = …
    rw [←Real.exp_add];congr 1;/-> ⊢ … + … + Real.log (s x) = -(1 / 2) * ((t - m x) / s x) ^ 2 -/ ring
  let F (t x):ℂ:=q x*E (c x) t x
  have ev (t x):F t=ᶠ[𝓝 x] fun y=>q y*E (c x) t y := by
    rcases loc x with h|⟨h,_⟩ <;> exact h.mono fun y e=>by simp [F,e]
  have gF (t):Good fun x=>F t x*f x := g.mul (contDiff_iff_contDiffAt.2 fun x=>(sE _ t).contDiffAt.congr_of_eventuallyEq (ev t x)) fun σ x=>by
    --> t : ℝ;  σ : Equiv.Perm (Fin 10);  x : Fin 10 → Space  ⊢ F t (x ∘ ⇑σ) = F t x
    rcases loc x with h|⟨_,h⟩
    --> h : ∀ᶠ (y : X) in 𝓝 x, q y = 0
    · simp [F,yq σ x,h.self_of_nhds]
    --> left✝ : ∀ᶠ (y : X) in 𝓝 x, c y = c x
    --> h : ∀ (σ : Equiv.Perm (Fin 10)), lin (c (x ∘ ⇑σ)) (x ∘ ⇑σ) = lin (c x) x
    · simp only [F,E,yq σ x,ym σ x,ys σ x,h]
  let a (x d):ℂ:=q x*(fderiv ℝ f x (ee d)+Complex.I*A x d*f x)+(D q x d+Complex.I*n x d*m x)*f x
  let b (x d):ℂ:=((q x*(D m x d/s x)/2:ℝ)+Complex.I*n x d*s x)*f x
  let e (x d):ℂ:=(q x*(D s x d/s x)/2:ℝ)*f x
  let P (x d) (T:ℝ):=‖a x d+b x d*T+e x d*(T^2-1:ℝ)‖^2/2
  let k (x):=∑d,(‖a x d‖^2+‖b x d‖^2+2*‖e x d‖^2)/2
  have key (t x d):‖fderiv ℝ (fun x=>F t x*f x) x (ee d)+Complex.I*A x d*(F t x*f x)‖^2/2=ga ((t-m x)/s x)*P x d ((t-m x)/s x)/s x := by
    have e1:(fun y=>F t y*f y)=ᶠ[𝓝 x] fun y=>q y*E (c x) t y*f y:=(ev t x).mul .rfl
    have d1:=(((((ld hm x (ee d)).const_sub t).fun_div (ld hs x (ee d)) (sn _)).fun_pow 2).const_mul (-(1/4))).fun_sub (((ld hs x (ee d)).log (sn _)).div_const 2)
    --> d1 : HasDerivAt (fun i => -(1 / 4) * ((t - m (x + i • ee d)) / s (x + i • ee d)) ^ 2 - Real.log (s (x + i • ee d)) / 2) (-(1 / 4) * (↑2 * ((t - m (x + 0 • ee d)) / s (x + 0 • ee d)) ^ (2 - 1) * ((-(fderiv ℝ m x) (ee d) * s (x + 0 • ee d) - (t - m (x + 0 • ee d)) * (fderiv ℝ s x) (ee d)) / s (x + 0 • ee d) ^ 2)) - (fderiv ℝ s x) (ee d) / s (x + 0 • ee d) / 2) 0
    have d2:=((ld hq x (ee d)).ofReal_comp.fun_mul (d1.ofReal_comp.fun_add (((dlin (c x) x d).const_mul t).ofReal_comp.const_mul Complex.I)).cexp).fun_mul (ld g.s x (ee d))
    rw [e1.fderiv_eq,(ld ((sE (c x) t).mul g.s) x (ee d)).unique d2,mul_div_right_comm (ga _),←nE (c x)]
    simp only [P,zero_smul,add_zero]
    rw [←mul_div_assoc (‖E _ _ _‖^2),←mul_pow,←norm_mul]
    congr 3
    simp only [F,E,a,b,e,hn,D]
    generalize Complex.exp _=z
    --> z : ℂ  ⊢ (long)
    have:(s x:ℂ)≠0:=by exact_mod_cast sn x
    push_cast;field_simp;ring
  have c1 (d):Continuous fun x=>a x d:=by simp only [a];/-> ⊢ Continuous fun x => ↑(q x) * ((fderiv ℝ f x) (ee d) + Complex.I * ↑(A x d) * f x) + (↑(D q x d) + Complex.I * ↑(n x d) * ↑(m x)) * f x -/ fun_prop
  have c2 (d):Continuous fun x=>b x d:=by simp only [b];/-> ⊢ Continuous fun x => (↑(q x * (D m x d / s x) / 2) + Complex.I * ↑(n x d) * ↑(s x)) * f x -/ fun_prop (disch:=exact sn)
  have c3 (d):Continuous fun x=>e x d:=by simp only [e];/-> ⊢ Continuous fun x => ↑(q x * (D s x d / s x) / 2) * f x -/ fun_prop (disch:=exact sn)
  have ik:Integrable k := by
    refine Continuous.integrable_of_hasCompactSupport (by simp only [k];clear_value a b e;fun_prop) (.intro g.c fun x h=>?_)
    --> x : X;  h : x ∉ tsupport f  ⊢ k x = 0
    simp [k,a,b,e,image_eq_zero_of_notMem_tsupport h,fderiv_of_notMem_tsupport ℝ h]
  have gq:Good fun x=>q x*f x:=g.mul (sof.comp hq) fun σ x=>by simp [yq σ x]
  have gr:Good fun x=>r x*f x:=g.mul (sof.comp hr) fun σ x=>by simp [yr σ x]
  have iu:Integrable fun x=>(VV x+U x)*‖q x*f x‖^2 :=
    ((gq.i L.a L.u).sub (ien L.a (continuous_const (y:=0)) gq.s gq.c)).congr (.of_forall fun x=>by simp [en])
  have p:=fub (K:=fun x t=>∑d,ga ((t-m x)/s x)*P x d ((t-m x)/s x)/s x) (N:=fun x t=>ga ((t-m x)/s x)*‖q x*f x‖^2/s x) (k:=k) (U:=fun x=>VV x+U x)
    (by have:=fun d=>(c1 d).measurable;have:=fun d=>(c2 d).measurable;have:=fun d=>(c3 d).measurable
        --> this✝¹ : ∀ (d : Di), Measurable fun x => a x d;  this✝ : ∀ (d : Di), Measurable fun x => b x d
        --> this : ∀ (d : Di), Measurable fun x => e x d
        --> ⊢ Measurable fun p => ∑ d, ga ((p.2 - m p.1) / s p.1) * P p.1 d ((p.2 - m p.1) / s p.1) / s p.1 + (VV p.1 + U p.1) * (ga ((p.2 - m p.1) / s p.1) * ‖↑(q p.1) * f p.1‖ ^ 2 / s p.1)
        simp only [P,ga];clear_value a b e;/-> ⊢ Measurable fun p => ∑ d, Real.exp (-(1 / 2) * ((p.2 - m p.1) / s p.1) ^ 2) * (‖a p.1 d + b p.1 d * ↑((p.2 - m p.1) / s p.1) + e p.1 d * ↑(((p.2 - m p.1) / s p.1) ^ 2 - 1)‖ ^ 2 / 2) / s p.1 + (VV p.1 + U p.1) * (Real.exp (-(1 / 2) * ((p.2 - m p.1) / s p.1) ^ 2) * ‖↑(q p.1) * f p.1‖ ^ 2 / s p.1) -/ fun_prop)
    (fun x=>HI.sum fun d=>HI.sc (f:=fun T=>ga T*P x d T) (((g2 (a x d).re (b x d).re (e x d).re).add (g2 (a x d).im (b x d).im (e x d).im)).co (fun t=>by simp only [P];cx;ring) (by cx;ring)) _ _ (sp x))
    (fun x=>(g0 _).sc _ _ (sp x))
    (fun x t=>by have:=sp x;simp only [P,ga];positivity) (fun x t=>by have:=sp x;simp only [ga];positivity) ik iu
    (fun t=>(L.p _ (gF t)).trans_eq (integral_congr_ae (.of_forall fun x=>by
      --> t : ℝ;  x : X
      --> ⊢ en A (fun x => VV x + U x) (fun x => F t x * f x) x = (fun x => ∑ d, ga ((t - m x) / s x) * P x d ((t - m x) / s x) / s x + (VV x + U x) * (ga ((t - m x) / s x) * ‖↑(q x) * f x‖ ^ 2 / s x)) x
      simp only [en,key];simp only [F,norm_mul,mul_pow,nE];/-> ⊢ ∑ x_1, ga ((t - m x) / s x) * P x x_1 ((t - m x) / s x) / s x + (VV x + U x) * (‖↑(q x)‖ ^ 2 * (ga ((t - m x) / s x) / s x) * ‖f x‖ ^ 2) = ∑ x_1, ga ((t - m x) / s x) * P x x_1 ((t - m x) / s x) / s x + (VV x + U x) * (ga ((t - m x) / s x) * (‖↑(q x)‖ ^ 2 * ‖f x‖ ^ 2) / s x) -/ ring)))
  --> p : 0 ≤ ∫ (x : X), k x + (VV x + U x) * ‖↑(q x) * f x‖ ^ 2
  have i1:Integrable fun x=>k x+(VV x+U x)*‖q x*f x‖^2:=ik.add iu
  have p2:=add_nonneg p (L.p _ gr)
  --> p2 : 0 ≤ (∫ (x : X), k x + (VV x + U x) * ‖↑(q x) * f x‖ ^ 2) + ∫ (x : X), en A (fun x => VV x + U x) (fun x => ↑(r x) * f x) x
  rw [←integral_add i1 (gr.i L.a L.u)] at p2
  --> p2 : 0 ≤ ∫ (a : X), k a + (VV a + U a) * ‖↑(q a) * f a‖ ^ 2 + en A (fun x => VV x + U x) (fun x => ↑(r x) * f x) a
  refine p2.trans (integral_mono (i1.add (gr.i L.a L.u)) (g.i ca (L.u.add cW)) fun x=>?_)
  --> x : X
  --> ⊢ k x + (VV x + U x) * ‖↑(q x) * f x‖ ^ 2 + en A (fun x => VV x + U x) (fun x => ↑(r x) * f x) x ≤ …
  have w:=mul_le_mul_of_nonneg_right (hW x) (sq_nonneg ‖f x‖)
  --> w : (∑ d, (D q x d ^ 2 + D r x d ^ 2 + q x ^ 2 * ((D m x d / s x) ^ 2 / 4 + (D s x d / s x) ^ 2 / 2) + c x d ^ 2 * (q x ^ 2 * (m x ^ 2 + s x ^ 2) - (q x ^ 2 * m x) ^ 2)) / 2) * ‖f x‖ ^ 2 ≤ W x * ‖f x‖ ^ 2
  have z:(VV x+U x)*‖q x*f x‖^2+(VV x+U x)*‖r x*f x‖^2=(VV x+U x)*‖f x‖^2:=by
    cx;/-> ⊢ (VV x + U x) * ((q x * (f x).re) ^ 2 + (q x * (f x).im) ^ 2) + (VV x + U x) * ((r x * (f x).re) ^ 2 + (r x * (f x).im) ^ 2) = (VV x + U x) * ((f x).re ^ 2 + (f x).im ^ 2) -/ linear_combination (VV x+U x)*((f x).re^2+(f x).im^2)*one x
  have:k x+en A 0 (fun x=>r x*f x) x-en (fun x d=>A x d+q x^2*m x*c x d) 0 f x≤W x*‖f x‖^2 := by
    refine le_of_eq_of_le ?_ w
    --> ⊢ … = (∑ d, (D q x d ^ 2 + D r x d ^ 2 + q x ^ 2 * ((D m x d / s x) ^ 2 / 4 + (D s x d / s x) ^ 2 / 2) + c x d ^ 2 * (q x ^ 2 * (m x ^ 2 + s x ^ 2) - (q x ^ 2 * m x) ^ 2)) / 2) * ‖f x‖ ^ 2
    simp only [en,k,Pi.zero_apply,zero_mul,add_zero,←Finset.sum_add_distrib,←Finset.sum_sub_distrib,Finset.sum_mul]
    --> ⊢ ∑ x_1, ((‖a x x_1‖ ^ 2 + ‖b x x_1‖ ^ 2 + 2 * ‖e x x_1‖ ^ 2) / 2 + ‖(fderiv ℝ (fun x => ↑(r x) * f x) x) (ee x_1) + Complex.I * ↑(A x x_1) * (↑(r x) * f x)‖ ^ 2 / 2 - ‖(fderiv ℝ f x) (ee x_1) + Complex.I * ↑(A x x_1 + q x ^ 2 * m x * c x x_1) * f x‖ ^ 2 / 2) = ∑ i, (D q x i ^ 2 + D r x i ^ 2 + q x ^ 2 * ((D m x i / s x) ^ 2 / 4 + (D s x i / s x) ^ 2 / 2) + c x i ^ 2 * …) / 2 * ‖f x‖ ^ 2
    refine Finset.sum_congr rfl fun d _=>?_
    --> d : Di;  x✝ : d ∈ Finset.univ
    --> ⊢ (‖a x d‖ ^ 2 + ‖b x d‖ ^ 2 + 2 * ‖e x d‖ ^ 2) / 2 + ‖… (ee d) + Complex.I * ↑(A x d) * (↑(r x) * f x)‖ ^ 2 / 2 - ‖(fderiv ℝ f x) (ee d) + Complex.I * ↑(A x d + q x ^ 2 * m x * c x d) * f x‖ ^ 2 / 2 = (D q x d ^ 2 + D r x d ^ 2 + q x ^ 2 * ((D m x d / s x) ^ 2 / 4 + (D s x d / s x) ^ 2 / 2) + c x d ^ 2 * …) / 2 * ‖f x‖ ^ 2
    have o:=((ld hq x (ee d)).fun_pow 2).fun_add ((ld hr x (ee d)).fun_pow 2)
    --> o : HasDerivAt (fun i => q (x + i • ee d) ^ 2 + r (x + i • ee d) ^ 2) (↑2 * q (x + 0 • ee d) ^ (2 - 1) * (fderiv ℝ q x) (ee d) + ↑2 * r (x + 0 • ee d) ^ (2 - 1) * (fderiv ℝ r x) (ee d)) 0
    simp only [one] at o
    --> o : HasDerivAt (fun i => 1) … 0
    have o:=o.unique (hasDerivAt_const _ _)
    --> o : ↑2 * q (x + 0 • ee d) ^ (2 - 1) * (fderiv ℝ q x) (ee d) + ↑2 * r (x + 0 • ee d) ^ (2 - 1) * (fderiv ℝ r x) (ee d) = 0
    norm_num at o
    --> o : 2 * q x * (fderiv ℝ q x) (ee d) + 2 * r x * (fderiv ℝ r x) (ee d) = 0
    rw [(ld gr.s x (ee d)).unique ((ld hr x (ee d)).ofReal_comp.fun_mul (ld g.s x (ee d)))]
    --> ⊢ … + ‖↑((fderiv ℝ r x) (ee d)) * f (x + 0 • ee d) + ↑(r (x + 0 • ee d)) * (fderiv ℝ f x) (ee d) + …‖ ^ 2 / 2 - … = …
    simp only [a,b,e,hn,D,zero_smul,add_zero]
    generalize fderiv ℝ f x (ee d)=p
    --> p : ℂ  ⊢ (long)
    cx
    linear_combination ((p.re-A x d*(f x).im)^2+(p.im+A x d*(f x).re)^2)/2*one x+(p.re*(f x).re+p.im*(f x).im)/2*o
  simp only [en,Pi.zero_apply] at this ⊢
  --> this : k x + (∑ x_1, ‖(fderiv ℝ (fun x => ↑(r x) * f x) x) (ee x_1) + Complex.I * ↑(A x x_1) * (↑(r x) * f x)‖ ^ 2 / 2 + 0 * ‖↑(r x) * f x‖ ^ 2) - (∑ x_1, ‖(fderiv ℝ f x) (ee x_1) + Complex.I * ↑(A x x_1 + q x ^ 2 * m x * c x x_1) * f x‖ ^ 2 / 2 + 0 * ‖f x‖ ^ 2) ≤ W x * ‖f x‖ ^ 2
  --> ⊢ … + (∑ x_1, ‖(fderiv ℝ (fun x => ↑(r x) * f x) x) (ee x_1) + Complex.I * ↑(A x x_1) * (↑(r x) * f x)‖ ^ 2 / 2 + (VV x + U x) * ‖↑(r x) * f x‖ ^ 2) ≤ ∑ x_1, ‖(fderiv ℝ f x) (ee x_1) + Complex.I * ↑(A x x_1 + q x ^ 2 * m x * c x x_1) * f x‖ ^ 2 / 2 + (VV x + (U x + W x)) * ‖f x‖ ^ 2
  linarith

def Y (x:X) (i:Fin 10) := x i 1
def so (x:X) := Y x∘Tuple.sort (Y x)
lemma som (x) : Monotone (so x) := Tuple.monotone_sort _
lemma soy : Sy so := fun σ x=>Tuple.comp_perm_comp_sort_eq_comp_sort (f:=Y x) (σ:=σ)
def NN (v:X) := √(2*∑d:Di,v d.1 d.2^2)
lemma sol (x v:X) : ∑i,(so (x+v) i-so x i)^2≤∑d:Di,v d.1 d.2^2 := by
  have h (y):∑i,so y i^2=∑i,Y y i^2:=Equiv.sum_comp (Tuple.sort (Y y)) (fun i=>Y y i^2)
  have k (y):∑i,Y y i*Y x i≤∑i,so y i*so x i := by
    rw [←Equiv.sum_comp (Tuple.sort (Y y))]
    --> ⊢ ∑ i, Y y ((Tuple.sort (Y y)) i) * Y x ((Tuple.sort (Y y)) i) ≤ ∑ i, so y i * so x i
    simpa [so] using ((som y).monovary (som x)).sum_mul_comp_perm_le_sum_mul (σ:=(Tuple.sort (Y y)).trans (Tuple.sort (Y x)).symm)
  trans ∑i,(Y (x+v) i-Y x i)^2
  --> ⊢ ∑ i, (so (x + v) i - so x i) ^ 2 ≤ ∑ i, (Y (x + v) i - Y x i) ^ 2
  · simp only [sub_sq,Finset.sum_add_distrib,Finset.sum_sub_distrib,h,mul_assoc,←Finset.mul_sum];/-> ⊢ ∑ x_1, Y (x + v) x_1 ^ 2 - 2 * ∑ i, so (x + v) i * so x i + ∑ x_1, Y x x_1 ^ 2 ≤ ∑ x_1, Y (x + v) x_1 ^ 2 - 2 * ∑ i, Y (x + v) i * Y x i + ∑ x_1, Y x x_1 ^ 2 -/ linarith [k (x+v)]
  --> ⊢ ∑ i, (Y (x + v) i - Y x i) ^ 2 ≤ ∑ d, (v d.1).ofLp d.2 ^ 2
  rw [Fintype.sum_prod_type];refine Finset.sum_le_sum fun i _=>?_
  --> i : Fin 10;  x✝ : i ∈ Finset.univ  ⊢ (Y (x + v) i - Y x i) ^ 2 ≤ ∑ y, (v (i, y).1).ofLp (i, y).2 ^ 2
  simp [Y,Fin.sum_univ_three];/-> ⊢ (v i).ofLp 1 ^ 2 ≤ (v i).ofLp 0 ^ 2 + (v i).ofLp 1 ^ 2 + (v i).ofLp 2 ^ 2 -/ nlinarith [sq_nonneg (v i 0),sq_nonneg (v i 2)]
lemma nn0 {δ:ℝ} (h:0<δ) : ∃r>0,∀v:X,‖v‖< r→NN v<δ := by
  have c:Continuous NN:=by unfold NN;/-> ⊢ Continuous fun v => √(2 * ∑ d, (v d.1).ofLp d.2 ^ 2) -/ fun_prop
  simpa using Metric.eventually_nhds_iff.1 ((c.tendsto 0).eventually_lt_const (u:=δ) (by simpa [NN]))
@[fun_prop] lemma soc (i) : Continuous fun x=>so x i := by
  refine Metric.continuous_iff.2 fun x δ h=>?_
  --> x : X;  δ : ℝ;  h : δ > 0  ⊢ ∃ δ_1 > 0, ∀ (a : X), dist a x < δ_1 → dist (so a i) (so x i) < δ
  obtain ⟨r,p,H⟩:=nn0 h
  --> r : ℝ;  p : r > 0;  H : ∀ (v : X), ‖v‖ < r → NN v < δ
  refine ⟨r,p,fun y k=>lt_of_le_of_lt (Real.abs_le_sqrt ?_) (H (y-x) (by rwa [←dist_eq_norm]))⟩
  --> y : X;  k : dist y x < r  ⊢ (so y i - so x i) ^ 2 ≤ 2 * ∑ d, ((y - x) d.1).ofLp d.2 ^ 2
  have:=(Finset.single_le_sum (fun i _=>sq_nonneg _) (Finset.mem_univ i)).trans (sol x (y-x))
  --> this : (so (x + (y - x)) i - so x i) ^ 2 ≤ ∑ d, ((y - x) d.1).ofLp d.2 ^ 2
  rw [add_sub_cancel] at this
  --> this : (so y i - so x i) ^ 2 ≤ ∑ d, ((y - x) d.1).ofLp d.2 ^ 2
  linarith [sq_nonneg (so y i-so x i)]
def gap (k:Fin 9) (x:X) := so x k.succ-so x k.castSucc
lemma gap0 (k x) : 0≤ gap k x := sub_nonneg.2 (som x k.castSucc_le_succ)
def Lip (h:X→ℝ) := ∀x v,|h (x+v)-h x|≤NN v
lemma gapl (k) : Lip (gap k) := fun x v=>by
  --> ⊢ |gap k (x + v) - gap k x| ≤ NN v
  have:=(Finset.add_le_sum (fun i _=>sq_nonneg _) (Finset.mem_univ k.castSucc) (Finset.mem_univ k.succ) (by simp [Fin.ext_iff])).trans (sol x v)
  --> this : (so (x + v) k.castSucc - so x k.castSucc) ^ 2 + (so (x + v) k.succ - so x k.succ) ^ 2 ≤ ∑ d, (v d.1).ofLp d.2 ^ 2
  apply Real.abs_le_sqrt;unfold gap
  --> ⊢ (so (x + v) k.succ - so (x + v) k.castSucc - (so x k.succ - so x k.castSucc)) ^ 2 ≤ 2 * ∑ d, (v d.1).ofLp d.2 ^ 2
  nlinarith [sq_nonneg (so (x+v) k.succ-so x k.succ+so (x+v) k.castSucc-so x k.castSucc)]
lemma Lip.d {h} (l:Lip h) (s:Sm h) (x) : ∑d,D h x d^2≤2 := by
  let v:X:=∑d,D h x d•ee d
  have a (d:Di):v d.1 d.2=D h x d:=by simp [v,eea]
  have b:fderiv ℝ h x v=∑d,D h x d^2:=by simp [v,D,sq]
  have c:=(ld s x v).le_of_lip' (C:=NN v) (Real.sqrt_nonneg _) (.of_forall fun t=>by
    --> t : ℝ  ⊢ ‖h (x + t • v) - h (x + 0 • v)‖ ≤ NN v * ‖t - 0‖
    have:NN (t•v)=NN v*|t|:=by
      simp only [NN,Pi.smul_apply,PiLp.smul_apply,smul_eq_mul,mul_pow,←Finset.mul_sum]
      --> ⊢ √(2 * (t ^ 2 * ∑ i, (v i.1).ofLp i.2 ^ 2)) = √(2 * ∑ x, (v x.1).ofLp x.2 ^ 2) * |t|
      rw [mul_left_comm,Real.sqrt_mul (sq_nonneg t),Real.sqrt_sq_eq_abs,mul_comm]
    simpa [this] using l x (t•v))
  --> c : ‖(fderiv ℝ h x) v‖ ≤ NN v
  simp only [NN,a,b] at c
  --> c : ‖∑ d, D h x d ^ 2‖ ≤ √(2 * ∑ x_1, D h x x_1 ^ 2)
  rw [Real.le_sqrt (norm_nonneg _) (by positivity),Real.norm_eq_abs,sq_abs] at c
  --> c : (∑ d, D h x d ^ 2) ^ 2 ≤ 2 * ∑ x_1, D h x x_1 ^ 2
  nlinarith
instance : (volume:Measure X).IsAddHaarMeasure := Measure.pi.isAddHaarMeasure _
instance : (volume:Measure X).IsNegInvariant := Measure.pi.isNegInvariant _
lemma moll {g:X→ℝ} (c:Continuous g) (l:Lip g) {δ:ℝ} (p:0<δ) : ∃h,Sm h ∧ Lip h ∧ ∀x,max (g x-3*δ) 0≤ h x ∧ h x≤ max (g x-δ) 0 := by
  obtain ⟨r,rp,H⟩:=nn0 p
  --> r : ℝ;  rp : r > 0;  H : ∀ (v : X), ‖v‖ < r → NN v < δ
  let b:ContDiffBump (0:X):=⟨r/2,r,by linarith,by linarith⟩
  let G (x):=max (g x-2*δ) 0
  have cG:Continuous G:=by fun_prop
  have i (x:X):Integrable fun t=>b.normed volume t*G (x-t):=
    (b.continuous_normed.mul (by fun_prop)).integrable_of_hasCompactSupport b.hasCompactSupport_normed.mul_right
  have j (a:ℝ):Integrable fun t=>b.normed volume t*a:=b.integrable_normed.mul_const a
  have e (a:ℝ):∫t,b.normed volume t*a=a:=by rw [integral_mul_const,b.integral_normed,one_mul]
  refine ⟨fun x=>∫t,b.normed volume t*G (x-t),?_,fun x v=>?_,fun x=>?_⟩
  --> ⊢ ContDiff ℝ ↑⊤ fun x => ∫ (t : X), b.normed volume t * G (x - t)
  · exact (b.hasCompactSupport_normed (μ:=volume)).contDiff_convolution_left (ContinuousLinearMap.mul ℝ ℝ) b.contDiff_normed (cG.locallyIntegrable (μ:=volume))
  --> x v : X
  --> ⊢ |(fun x => ∫ (t : X), b.normed volume t * G (x - t)) (x + v) - (fun x => ∫ (t : X), b.normed volume t * G (x - t)) x| ≤ NN v
  · beta_reduce
    --> ⊢ |(∫ (t : X), b.normed volume t * G (x + v - t)) - ∫ (t : X), b.normed volume t * G (x - t)| ≤ NN v
    rw [←integral_sub (i _) (i _),←e (NN v),←Real.norm_eq_abs]
    --> ⊢ ‖∫ (a : X), b.normed volume a * G (x + v - a) - b.normed volume a * G (x - a)‖ ≤ ∫ (t : X), b.normed volume t * NN v
    refine norm_integral_le_of_norm_le (j _) (.of_forall fun t=>?_)
    --> t : X
    --> ⊢ ‖b.normed volume t * G (x + v - t) - b.normed volume t * G (x - t)‖ ≤ b.normed volume t * NN v
    rw [←mul_sub,norm_mul,Real.norm_of_nonneg (b.nonneg_normed t)]
    --> ⊢ b.normed volume t * ‖G (x + v - t) - G (x - t)‖ ≤ b.normed volume t * NN v
    refine mul_le_mul_of_nonneg_left ((abs_max_sub_max_le_abs _ _ _).trans ?_) (b.nonneg_normed t)
    --> ⊢ |g (x + v - t) - 2 * δ - (g (x - t) - 2 * δ)| ≤ NN v
    simpa [add_sub_right_comm] using l (x-t) v
  --> x : X
  --> ⊢ max (g x - 3 * δ) 0 ≤ (fun x => ∫ (t : X), b.normed volume t * G (x - t)) x ∧ (fun x => ∫ (t : X), b.normed volume t * G (x - t)) x ≤ max (g x - δ) 0
  · refine ⟨(e _).ge.trans (integral_mono (j _) (i x) fun t=>?_),(integral_mono (i x) (j _) fun t=>?_).trans (e _).le⟩
    --> t : X  ⊢ b.normed volume t * max (g x - 3 * δ) 0 ≤ b.normed volume t * G (x - t)
    all_goals
      by_cases z:b.normed volume t=0
      · simp [z]
      have m:t∈Function.support (b.normed volume):=z
      rw [b.support_normed_eq] at m
      have:=abs_le.1 ((l (x-t) t).trans (H t (by simpa using m)).le)
      rw [sub_add_cancel] at this
      exact mul_le_mul_of_nonneg_left (max_le_max (by linarith) le_rfl) (b.nonneg_normed t)
lemma smg (k) {δ:ℝ} (p:0<δ) : ∃h,Sm h ∧ Sy h ∧ Lip h ∧ ∀x,max (gap k x-3*δ) 0≤ h x ∧ h x≤ max (gap k x-δ) 0 := by
  obtain ⟨h,s,l,b⟩:=moll (by unfold gap;fun_prop) (gapl k) p
  --> h : X → ℝ;  s : ContDiff ℝ (↑⊤) h;  l : Lip h
  --> b : ∀ (x : X), max (gap k x - 3 * δ) 0 ≤ h x ∧ h x ≤ max (gap k x - δ) 0
  refine ⟨fun x=>Finset.univ.expect fun σ:Equiv.Perm (Fin 10)=>h (x∘σ),?_,fun σ x=>?_,fun x v=>?_,fun x=>?_⟩
  --> ⊢ ContDiff ℝ ↑⊤ fun x => Finset.univ.expect fun σ => h (x ∘ ⇑σ)
  · simp only [Finset.expect_eq_sum_div_card]
    --> ⊢ ContDiff ℝ ↑⊤ fun x => (∑ σ, h (x ∘ ⇑σ)) / ↑Finset.univ.card
    exact (ContDiff.sum fun σ _=>s.comp (contDiff_pi.2 fun i=>contDiff_apply ℝ Space _)).div_const _
  --> σ : Equiv.Perm (Fin 10);  x : Fin 10 → Space
  --> ⊢ (fun x => Finset.univ.expect fun σ => h (x ∘ ⇑σ)) (x ∘ ⇑σ) = (fun x => Finset.univ.expect fun σ => h (x ∘ ⇑σ)) x
  · exact Fintype.expect_equiv (Equiv.mulLeft σ) _ _ fun _=>rfl
  --> x v : X
  --> ⊢ |(fun x => Finset.univ.expect fun σ => h (x ∘ ⇑σ)) (x + v) - (fun x => Finset.univ.expect fun σ => h (x ∘ ⇑σ)) x| ≤ NN v
  · beta_reduce
    --> ⊢ |(Finset.univ.expect fun σ => h ((x + v) ∘ ⇑σ)) - Finset.univ.expect fun σ => h (x ∘ ⇑σ)| ≤ NN v
    rw [←Finset.expect_sub_distrib]
    --> ⊢ |Finset.univ.expect fun i => h ((x + v) ∘ ⇑i) - h (x ∘ ⇑i)| ≤ NN v
    refine (Finset.abs_expect_le _ _).trans (Finset.expect_le Finset.univ_nonempty fun σ _=>(l (x∘σ) (v∘σ)).trans_eq ?_)
    --> σ : Equiv.Perm (Fin 10);  x✝ : σ ∈ Finset.univ  ⊢ NN (v ∘ ⇑σ) = NN v
    simp only [NN,Fintype.sum_prod_type,Function.comp]
    --> ⊢ √(2 * ∑ x, ∑ x_1, (v (σ x)).ofLp x_1 ^ 2) = √(2 * ∑ x, ∑ x_1, (v x).ofLp x_1 ^ 2)
    rw [Equiv.sum_comp σ fun i=>∑j,v i j^2]
  --> x : X
  --> ⊢ max (gap k x - 3 * δ) 0 ≤ (fun x => Finset.univ.expect fun σ => h (x ∘ ⇑σ)) x ∧ (fun x => Finset.univ.expect fun σ => h (x ∘ ⇑σ)) x ≤ max (gap k x - δ) 0
  · have e (σ:Equiv.Perm (Fin 10)):gap k (x∘σ)=gap k x:=by simp only [gap,soy σ x]
    exact ⟨Finset.le_expect Finset.univ_nonempty fun σ _=>e σ ▸ (b _).1,Finset.expect_le Finset.univ_nonempty fun σ _=>e σ ▸ (b _).2⟩
def vv (k:Fin 9) (i:Fin 10) : ℝ := (if k.val< i.val then 1 else 0)-(9-k.val)/10
def rk (x:X) := (Tuple.sort (Y x)).symm
lemma sork (x i) : so x (rk x i)=x i 1 := by simp [so,rk,Y]
def ax (v:Fin 10→ℝ) (d:Di) := if d.2=0 then v d.1 else 0
lemma linax (v x) : lin (ax v) x=∑i,v i*x i 0 := by simp [lin,ax,Fintype.sum_prod_type]
lemma sqax (v) : ∑d,ax v d^2=∑i,v i^2 := by simp [ax,Fintype.sum_prod_type]
def mid (k:Fin 9) (x:X) := (so x k.succ+so x k.castSucc)/2
lemma side {k x} (h:0< gap k x) (i) : (k.val<(rk x i).val ↔ mid k x< x i 1) ∧ mid k x≠x i 1 := by
  have a:k.val<(rk x i).val→so x k.succ≤ so x (rk x i):=fun h=>som x h
  have b:(rk x i).val≤ k.val→so x (rk x i)≤ so x k.castSucc:=fun h=>som x h
  rw [sork] at a b;unfold gap at h;unfold mid
  --> h : 0 < so x k.succ - so x k.castSucc;  a : ↑k < ↑((rk x) i) → so x k.succ ≤ (x i).ofLp 1
  --> b : ↑((rk x) i) ≤ ↑k → (x i).ofLp 1 ≤ so x k.castSucc
  --> ⊢ (↑k < ↑((rk x) i) ↔ (so x k.succ + so x k.castSucc) / 2 < (x i).ofLp 1) ∧ (so x k.succ + so x k.castSucc) / 2 ≠ (x i).ofLp 1
  rcases lt_or_ge k.val (rk x i).val with t|t
  --> t : ↑k < ↑((rk x) i)
  · have:=a t;/-> this : so x k.succ ≤ (x i).ofLp 1 -/ exact ⟨iff_of_true t (by linarith),ne_of_lt (by linarith)⟩
  --> t : ↑((rk x) i) ≤ ↑k
  · have:=b t;/-> this : (x i).ofLp 1 ≤ so x k.castSucc -/ exact ⟨iff_of_false t.not_gt (by linarith),ne_of_gt (by linarith)⟩
lemma vloc {k x} (h:0< gap k x) : ∀ᶠ y in 𝓝 x,∀i,vv k (rk y i)=vv k (rk x i) := by
  refine eventually_all.2 fun i=>?_
  --> i : Fin 10  ⊢ ∀ᶠ (x_1 : X) in 𝓝 x, vv k ((rk x_1) i) = vv k ((rk x) i)
  have a:Continuous (gap k):=by unfold gap;/-> ⊢ Continuous fun x => so x k.succ - so x k.castSucc -/ fun_prop
  have b:Continuous (mid k):=by unfold mid;/-> ⊢ Continuous fun x => (so x k.succ + so x k.castSucc) / 2 -/ fun_prop
  have c:=(sco i 1).continuous
  --> c : Continuous fun x => (x i).ofLp 1
  have e:=(a.tendsto x).eventually_const_lt h
  --> e : ∀ᶠ (a : X) in 𝓝 x, 0 < gap k a
  rcases (side h i).2.lt_or_gt with l|l
  --> l : mid k x < (x i).ofLp 1
  · filter_upwards [e,b.continuousAt.eventually_lt c.continuousAt l] with y p q
    --> y : X;  p : 0 < gap k y;  q : mid k y < (y i).ofLp 1  ⊢ vv k ((rk y) i) = vv k ((rk x) i)
    simp only [vv,(side h i).1,(side p i).1,l,q]
  --> l : (x i).ofLp 1 < mid k x
  · filter_upwards [e,c.continuousAt.eventually_lt b.continuousAt l] with y p q
    --> y : X;  p : 0 < gap k y;  q : (y i).ofLp 1 < mid k y  ⊢ vv k ((rk y) i) = vv k ((rk x) i)
    simp only [vv,(side h i).1,(side p i).1,l.not_gt,q.not_gt]
lemma vsy {k x} (h:0< gap k x) (σ:Equiv.Perm (Fin 10)) (i) : vv k (rk (x∘σ) i)=vv k (rk x (σ i)) := by
  have p:0< gap k (x∘σ):=by simpa only [gap,soy σ x] using h
  simp only [vv,(side h _).1,(side p _).1,mid,soy σ x,Function.comp_apply]
structure Fam (q r m s:ℝ→ℝ) (I:ℝ) : Prop where
  a : Sm q
  b : Sm r
  c : Sm m
  d : Sm s
  p : ∀g,0< s g
  o : ∀g,q g^2+r g^2=1
  i : ∀g,deriv q g^2+deriv r g^2+q g^2*((deriv m g/s g)^2/4+(deriv s g/s g)^2/2)≤I
def va (q m s:ℝ→ℝ) (g:ℝ) := q g^2*(m g^2+s g^2)-(q g^2*m g)^2
lemma step2 {A U q r m s I} (L:Low A U) (F:Fam q r m s I) {h:X→ℝ} (sh:Sm h) (y:Sy h) (l K w:ℝ) (c:X→Di→ℝ)
 (hK:∀x,∑d,D h x d^2≤K) (hw:∀x,∑d,c x d^2=w)
 (loc:∀x,(∀ᶠ y in 𝓝 x,q (h y/l)=0) ∨ ((∀ᶠ y in 𝓝 x,c y=c x) ∧ ∀σ:Equiv.Perm (Fin 10),lin (c (x∘σ)) (x∘σ)=lin (c x) x)) :
 Low (fun x d=>A x d+q (h x/l)^2*m (h x/l)*c x d) (fun x=>U x+(K*I/l^2+w*va q m s (h x/l))/2) := by
  have S {f:ℝ→ℝ} (a:Sm f):Sm fun x=>f (h x/l):=a.comp (sh.div_const l)
  have T (f:ℝ→ℝ):Sy fun x=>f (h x/l):=fun σ x=>by simp only [y σ x]
  have E {f:ℝ→ℝ} (a:Sm f) (x d):D (fun x=>f (h x/l)) x d=deriv f (h x/l)*(D h x d/l) := by
    have:=(a.differentiable (by simp) _).hasDerivAt.comp (0:ℝ) ((ld sh x (ee d)).div_const l)
    --> this : HasDerivAt (f ∘ fun x_1 => h (x + x_1 • ee d) / l) (deriv f (h (x + 0 • ee d) / l) * ((fderiv ℝ h x) (ee d) / l)) 0
    simpa [D] using (ld (S a) x (ee d)).unique this
  refine step L c (S F.a) (S F.b) (S F.c) (S F.d) (T _) (T _) (T _) (T _) (fun _=>F.p _) (fun _=>F.o _) loc ?_ fun x=>?_
  --> ⊢ Continuous fun x => (K * I / l ^ 2 + w * va q m s (h x / l)) / 2
  · have:=F.a.continuous;have:=F.c.continuous;have:=F.d.continuous;have:=sh.continuous
    --> this✝² : Continuous q;  this✝¹ : Continuous m;  this✝ : Continuous s;  this : Continuous h
    unfold va;/-> ⊢ Continuous fun x => (K * I / l ^ 2 + w * (q (h x / l) ^ 2 * (m (h x / l) ^ 2 + s (h x / l) ^ 2) - (q (h x / l) ^ 2 * m (h x / l)) ^ 2)) / 2 -/ fun_prop
  --> x : X
  --> ⊢ ∑ d, (D (fun x => q (h x / l)) x d ^ 2 + D (fun x => r (h x / l)) x d ^ 2 + q (h x / l) ^ 2 * ((D (fun x => m (h x / l)) x d / s (h x / l)) ^ 2 / 4 + (D (fun x => s (h x / l)) x d / s (h x / l)) ^ 2 / 2) + c x d ^ 2 * (q (h x / l) ^ 2 * (m (h x / l) ^ 2 + s (h x / l) ^ 2) - (q (h x / l) ^ 2 * m (h x / l)) ^ 2)) / 2 ≤ …
  simp only [E F.a,E F.b,E F.c,E F.d]
  --> ⊢ ∑ x_1, ((deriv q (h x / l) * (D h x x_1 / l)) ^ 2 + (deriv r (h x / l) * (D h x x_1 / l)) ^ 2 + q (h x / l) ^ 2 * ((deriv m (h x / l) * (D h x x_1 / l) / s (h x / l)) ^ 2 / 4 + (deriv s (h x / l) * (D h x x_1 / l) / s (h x / l)) ^ 2 / 2) + c x x_1 ^ 2 * …) / 2 ≤ …
  generalize h x/l=g
  --> g : ℝ
  --> ⊢ ∑ x_1, ((deriv q g * (D h x x_1 / l)) ^ 2 + (deriv r g * (D h x x_1 / l)) ^ 2 + q g ^ 2 * ((deriv m g * (D h x x_1 / l) / s g) ^ 2 / 4 + (deriv s g * (D h x x_1 / l) / s g) ^ 2 / 2) + c x x_1 ^ 2 * (q g ^ 2 * (m g ^ 2 + s g ^ 2) - (q g ^ 2 * m g) ^ 2)) / 2 ≤ (K * I / l ^ 2 + w * va q m s g) / 2
  have:=mul_le_mul (hK x) (F.i g) (by positivity) (le_trans (by positivity) (hK x))
  --> this : (∑ d, D h x d ^ 2) * (deriv q g ^ 2 + deriv r g ^ 2 + q g ^ 2 * ((deriv m g / s g) ^ 2 / 4 + (deriv s g / s g) ^ 2 / 2)) ≤ K * I
  refine le_of_eq_of_le ?_ (div_le_div_of_nonneg_right (add_le_add (div_le_div_of_nonneg_right this (sq_nonneg l)) le_rfl) zero_le_two)
  --> ⊢ … = ((∑ d, D h x d ^ 2) * (deriv q g ^ 2 + deriv r g ^ 2 + q g ^ 2 * ((deriv m g / s g) ^ 2 / 4 + (deriv s g / s g) ^ 2 / 2)) / l ^ 2 + w * va q m s g) / 2
  simp only [←hw x,Finset.sum_mul,Finset.sum_div,←Finset.sum_add_distrib,va]
  --> ⊢ … = ∑ i, (D h x i ^ 2 * … / l ^ 2 + c x i ^ 2 * (q g ^ 2 * (m g ^ 2 + s g ^ 2) - (q g ^ 2 * m g) ^ 2)) / 2
  exact Finset.sum_congr rfl fun d _=>by ring
def ww (k:Fin 9) : ℝ := (k.val+1)*(9-k.val)/10
lemma vw (k) : ∑i,vv k i^2=ww k := by fin_cases k <;> simp only [Fin.sum_univ_succ,vv,ww] <;> norm_num
def av (x:X) := (∑i,x i 1)/10
lemma recon (x:X) (i) : av x+∑k,gap k x*vv k (rk x i)=x i 1 := by
  have:∑i,x i 1=∑i,so x i:=(Equiv.sum_comp (Tuple.sort (Y x)) (Y x)).symm
  rw [av,this,←sork x i];generalize rk x i=j
  --> j : Fin 10  ⊢ (∑ i, so x i) / 10 + ∑ k, gap k x * vv k j = so x j
  simp only [gap,vv,Fin.sum_univ_succ]
  fin_cases j <;> simp <;> ring
lemma centre {A U} (L:Low A U) (B:ℝ) (b:B^2=0.017^2) : Low (fun x d=>A x d+ax (fun _=>B*av x) d) (fun x=>U x+0.008501) := by
  have F:Fam (fun _=>1) (fun _=>0) (fun g=>g) (fun _=>1) (1/4):=⟨by fun_prop,by fun_prop,by fun_prop,by fun_prop,by simp,by simp,by simp⟩
  --> F : Fam (fun x => 1) (fun x => 0) (fun g => g) (fun x => 1) (1 / 4)
  have e:av=lin fun d=>if d.2=1 then 1/10 else 0:=by
    ext x;simp [av,lin,Fintype.sum_prod_type,←Finset.mul_sum];/-> x : X  ⊢ (∑ x_1, (x x_1).ofLp 1) / 10 = 10⁻¹ * ∑ i, (x i).ofLp 1 -/ ring
  have d (c x d):D (lin c) x d=c d:=(ld (slin c) x _).unique (dlin c x d)
  refine (step2 L F (h:=av) (e ▸ slin _) (fun σ x=>congrArg (·/10) (Equiv.sum_comp σ (Y x))) 1.715 (1/10) (10*(B*1.715)^2) (fun _=>ax fun _=>B*1.715) (fun x=>?_) (by simp [sqax]) (fun x=>.inr ⟨by simp,fun σ=>?_⟩)).mono (fun x d=>?_) (L.u.add continuous_const) fun x=>?_
  --> x : X  ⊢ ∑ d, D av x d ^ 2 ≤ 1 / 10
  · simp [e,d,Fintype.sum_prod_type];/-> ⊢ 10 * (10 ^ 2)⁻¹ ≤ 10⁻¹ -/ norm_num
  --> x : X;  σ : Equiv.Perm (Fin 10)
  --> ⊢ lin (ax fun x => B * 1.715) (x ∘ ⇑σ) = lin (ax fun x => B * 1.715) x
  · simp only [linax];/-> ⊢ ∑ x_1, B * 1.715 * ((x ∘ ⇑σ) x_1).ofLp 0 = ∑ x_1, B * 1.715 * (x x_1).ofLp 0 -/ exact Equiv.sum_comp σ fun i=>B*1.715*x i 0
  --> x : X;  d : Di
  --> ⊢ A x d + 1 ^ 2 * (av x / 1.715) * ax (fun x => B * 1.715) d = A x d + ax (fun x_1 => B * av x) d
  · unfold ax;/-> ⊢ (A x d + 1 ^ 2 * (av x / 1.715) * if d.2 = 0 then (fun x => B * 1.715) d.1 else 0) = A x d + if d.2 = 0 then (fun x_1 => B * av x) d.1 else 0 -/ split_ifs <;> ring
  --> x : X
  --> ⊢ U x + (1 / 10 * (1 / 4) / 1.715 ^ 2 + 10 * (B * 1.715) ^ 2 * va (fun x => 1) (fun g => g) (fun x => 1) (av x / 1.715)) / 2 ≤ U x + 8501e-6
  · rw [mul_pow,b];/-> ⊢ U x + (1 / 10 * (1 / 4) / 1.715 ^ 2 + 10 * (17e-3 ^ 2 * 1.715 ^ 2) * …) / 2 ≤ U x + 8501e-6 -/ norm_num [va]
lemma chain {A U q r m s I} (L:Low A U) (F:Fam q r m s I) (z:q 0=0) (B:ℝ) (b:B^2=0.017^2) (l:Fin 9→ℝ) (lp:∀k,0< l k) {δ:ℝ} (p:0<δ) :
 ∃g:Fin 9→X→ℝ,(∀k x,0≤ g k x ∧ |g k x-gap k x/l k|≤δ) ∧
 Low (fun x d=>A x d+ax (fun i=>B*(x i 1+∑k,l k*(q (g k x)^2*m (g k x)-gap k x/l k)*vv k (rk x i))) d)
 (fun x=>U x+0.008501+∑k,(2*I/l k^2+0.017^2*l k^2*ww k*va q m s (g k x))/2) := by
  have pp (k):0<δ*l k/3:=by have:=lp k;/-> this : 0 < l k -/ positivity
  choose h sh y li bd using fun k=>smg k (pp k)
  --> h : Fin 9 → X → ℝ;  sh : ∀ (k : Fin 9), ContDiff ℝ (↑⊤) (h k);  y : ∀ (k : Fin 9), Sy (h k)
  --> li : ∀ (k : Fin 9), Lip (h k)
  --> bd : ∀ (k : Fin 9) (x : X), max (gap k x - 3 * (δ * l k / 3)) 0 ≤ h k x ∧ h k x ≤ max (gap k x - δ * l k / 3) 0
  have h0 (k x):0≤ h k x:=(max_le_iff.1 (bd k x).1).2
  refine ⟨fun k x=>h k x/l k,fun k x=>⟨div_nonneg (h0 k x) (lp k).le,?_⟩,?_⟩
  --> k : Fin 9;  x : X  ⊢ |(fun k x => h k x / l k) k x - gap k x / l k| ≤ δ
  · rw [←sub_div,abs_div,abs_of_pos (lp k),div_le_iff₀ (lp k),abs_le]
    --> ⊢ -(δ * l k) ≤ h k x - gap k x ∧ h k x - gap k x ≤ δ * l k
    have:=(max_le_iff.1 (bd k x).1).1
    --> this : gap k x - 3 * (δ * l k / 3) ≤ h k x
    have:=(bd k x).2.trans (max_le (by linarith [pp k]) (gap0 k x))
    --> this : h k x ≤ gap k x
    constructor <;> linarith
  --> ⊢ Low (fun x d => A x d + ax (fun i => B * ((x i).ofLp 1 + ∑ k, l k * (q ((fun k x => h k x / l k) k x) ^ 2 * m ((fun k x => h k x / l k) k x) - gap k x / l k) * vv k ((rk x) i))) d) fun x => U x + 8501e-6 + ∑ k, (2 * I / l k ^ 2 + 17e-3 ^ 2 * l k ^ 2 * ww k * va q m s ((fun k x => h k x / l k) k x)) / 2
  have H (S:Finset (Fin 9)):Low (fun x d=>A x d+ax (fun _=>B*av x) d+∑k∈S,q (h k x/l k)^2*m (h k x/l k)*ax (fun i=>B*l k*vv k (rk x i)) d) (fun x=>U x+0.008501+∑k∈S,(2*I/l k^2+0.017^2*l k^2*ww k*va q m s (h k x/l k))/2) := by
    induction S using Finset.induction with
    --> ⊢ Low (fun x d => A x d + ax (fun x_1 => B * av x) d + ∑ k ∈ ∅, …) fun x => U x + 8501e-6 + ∑ k ∈ ∅, …
    | empty => simpa using centre L B b
    | insert k S n ih =>
      --> k : Fin 9;  n : k ∉ S
      --> ih : Low (fun x d => A x d + ax (fun x_1 => B * av x) d + ∑ k ∈ S, q (h k x / l k) ^ 2 * m (h k x / l k) * ax (fun i => B * l k * vv k ((rk x) i)) d) fun x => U x + 8501e-6 + ∑ k ∈ S, (2 * I / l k ^ 2 + 17e-3 ^ 2 * l k ^ 2 * ww k * va q m s (h k x / l k)) / 2
      --> ⊢ Low (fun x d => A x d + ax (fun x_1 => B * av x) d + ∑ k ∈ insert k S, …) fun x => U x + 8501e-6 + ∑ k ∈ insert k S, …
      have:=step2 ih F (sh k) (y k) (l k) 2 (0.017^2*l k^2*ww k) (fun x=>ax fun i=>B*l k*vv k (rk x i)) ((li k).d (sh k))
        (fun x=>by simp only [sqax,mul_pow,←Finset.mul_sum,b];rw [Equiv.sum_comp (rk x) fun i=>vv k i^2,vw]) (fun x=>by
          --> x : X
          --> ⊢ (∀ᶠ (y : X) in 𝓝 x, q (h k y / l k) = 0) ∨ (∀ᶠ (y : X) in 𝓝 x, (ax fun i => B * l k * vv k ((rk y) i)) = ax fun i => B * l k * vv k ((rk x) i)) ∧ ∀ (σ : Equiv.Perm (Fin 10)), lin (ax fun i => B * l k * vv k ((rk (x ∘ ⇑σ)) i)) (x ∘ ⇑σ) = lin (ax fun i => B * l k * vv k ((rk x) i)) x
          rcases (gap0 k x).eq_or_lt with e|e
          --> e : 0 = gap k x
          · have a:Continuous (gap k):=by unfold gap;fun_prop
            refine .inl (((a.tendsto x).eventually_lt_const (e.ge.trans_lt (pp k))).mono fun y t=>?_)
            --> y : X;  t : gap k y < δ * l k / 3  ⊢ q (h k y / l k) = 0
            rw [le_antisymm ((bd k y).2.trans (max_le (by linarith) le_rfl)) (h0 k y),zero_div,z]
          --> e : 0 < gap k x
          · refine .inr ⟨(vloc e).mono fun y t=>by simp only [t],fun σ=>?_⟩
            --> σ : Equiv.Perm (Fin 10)
            simp only [linax,vsy e];/-> ⊢ ∑ x_1, B * l k * vv k ((rk x) (σ x_1)) * ((x ∘ ⇑σ) x_1).ofLp 0 = ∑ x_1, B * l k * vv k ((rk x) x_1) * (x x_1).ofLp 0 -/ exact Equiv.sum_comp σ fun i=>B*l k*vv k (rk x i)*x i 0)
      --> this : Low (fun x d => A x d + ax (fun x_1 => B * av x) d + ∑ k ∈ S, q (h k x / l k) ^ 2 * m (h k x / l k) * ax (fun i => B * l k * vv k ((rk x) i)) d + q (h k x / l k) ^ 2 * m (h k x / l k) * ax (fun i => B * l k * vv k ((rk x) i)) d) fun x => U x + 8501e-6 + ∑ k ∈ S, (2 * I / l k ^ 2 + 17e-3 ^ 2 * l k ^ 2 * ww k * va q m s (h k x / l k)) / 2 + (2 * I / l k ^ 2 + 17e-3 ^ 2 * l k ^ 2 * ww k * va q m s (h k x / l k)) / 2
      convert this using 1
      --> ⊢ … = fun x d => A x d + ax (fun x_1 => B * av x) d + ∑ k ∈ S, q (h k x / l k) ^ 2 * m (h k x / l k) * ax (fun i => B * l k * vv k ((rk x) i)) d + q (h k x / l k) ^ 2 * m (h k x / l k) * ax (fun i => B * l k * vv k ((rk x) i)) d
      · ext x d;rw [Finset.sum_insert n];/-> x : X;  d : Di  ⊢ A x d + ax (fun x_1 => B * av x) d + (… + ∑ x_1 ∈ S, q (h x_1 x / l x_1) ^ 2 * m (h x_1 x / l x_1) * ax (fun i => B * l x_1 * vv x_1 ((rk x) i)) d) = … -/ ring
      --> ⊢ (fun x => …) = fun x => U x + 8501e-6 + ∑ k ∈ S, (2 * I / l k ^ 2 + 17e-3 ^ 2 * l k ^ 2 * ww k * va q m s (h k x / l k)) / 2 + (2 * I / l k ^ 2 + 17e-3 ^ 2 * l k ^ 2 * ww k * va q m s (h k x / l k)) / 2
      · ext x;rw [Finset.sum_insert n];/-> x : X  ⊢ U x + 8501e-6 + (… + ∑ x_1 ∈ S, (2 * I / l x_1 ^ 2 + 17e-3 ^ 2 * l x_1 ^ 2 * ww x_1 * va q m s (h x_1 x / l x_1)) / 2) = … -/ ring
  --> H : ∀ (S : Finset (Fin 9)), Low (fun x d => A x d + ax (fun x_1 => B * av x) d + ∑ k ∈ S, q (h k x / l k) ^ 2 * m (h k x / l k) * ax (fun i => B * l k * vv k ((rk x) i)) d) fun x => U x + 8501e-6 + ∑ k ∈ S, (2 * I / l k ^ 2 + 17e-3 ^ 2 * l k ^ 2 * ww k * va q m s (h k x / l k)) / 2
  refine (H .univ).mono (fun x d=>?_) (H .univ).u fun _=>le_rfl
  --> x : X;  d : Di
  --> ⊢ A x d + ax (fun x_1 => B * av x) d + ∑ k, q (h k x / l k) ^ 2 * m (h k x / l k) * ax (fun i => B * l k * vv k ((rk x) i)) d = …
  unfold ax;split_ifs
  --> h✝ : d.2 = 0
  --> ⊢ A x d + (fun x_1 => B * av x) d.1 + ∑ x_1, q (h x_1 x / l x_1) ^ 2 * m (h x_1 x / l x_1) * (fun i => B * l x_1 * vv x_1 ((rk x) i)) d.1 = A x d + … d.1
  · beta_reduce
    --> ⊢ A x d + B * av x + ∑ x_1, … * (B * l x_1 * vv x_1 ((rk x) d.1)) = A x d + B * ((x d.1).ofLp 1 + ∑ k, l k * (q (h k x / l k) ^ 2 * m (h k x / l k) - gap k x / l k) * vv k ((rk x) d.1))
    rw [←recon x d.1,add_assoc,add_assoc,mul_add,←Finset.sum_add_distrib,Finset.mul_sum]
    --> ⊢ A x d + (B * av x + …) = A x d + (B * av x + ∑ i, B * (gap i x * vv i ((rk x) d.1) + l i * (q (h i x / l i) ^ 2 * m (h i x / l i) - gap i x / l i) * vv i ((rk x) d.1)))
    congr 2;refine Finset.sum_congr rfl fun k _=>?_
    --> k : Fin 9;  x✝ : k ∈ Finset.univ
    --> ⊢ q (h k x / l k) ^ 2 * m (h k x / l k) * (B * l k * vv k ((rk x) d.1)) = B * (gap k x * vv k ((rk x) d.1) + l k * (q (h k x / l k) ^ 2 * m (h k x / l k) - gap k x / l k) * vv k ((rk x) d.1))
    have:=lp k;field_simp;/-> this : 0 < l k  ⊢ l k * q (h k x / l k) ^ 2 * m (h k x / l k) * B * vv k ((rk x) d.1) = B * vv k ((rk x) d.1) * (gap k x + (l k * q (h k x / l k) ^ 2 * m (h k x / l k) - gap k x)) -/ ring
  --> h✝ : ¬d.2 = 0  ⊢ A x d + 0 + ∑ x_1, q (h x_1 x / l x_1) ^ 2 * m (h x_1 x / l x_1) * 0 = A x d + 0
  · simp
def AS (x:X) (d:Di) : ℝ := (!₂[-0.017*x d.1 1/2,0.017*x d.1 0/2,0]:Space) d.2
def AL (x:X) := ax fun i=> -0.017*x i 1
@[fun_prop] lemma cS (d) : Continuous fun x=>AS x d := by
  obtain ⟨i,k⟩:=d;/-> i : Fin 10;  k : Fin 3  ⊢ Continuous fun x => AS x (i, k) -/ fin_cases k <;> simp [AS] <;> fun_prop
@[fun_prop] lemma cL (d) : Continuous fun x=>AL x d := by unfold AL ax;/-> ⊢ Continuous fun x => if d.2 = 0 then (fun i => -17e-3 * (x i).ofLp 1) d.1 else 0 -/ split_ifs <;> fun_prop
lemma gau {A U} (L:Low A U) (t:ℝ) : Low (fun x d=>A x d+t*(AS x d-AL x d)) U := by
  have:=L.a
  --> this : ∀ (d : Di), Continuous fun x => A x d
  refine ⟨fun d=>by fun_prop,L.u,fun f g=>?_⟩
  --> f : X → ℂ;  g : Good f
  --> ⊢ 0 ≤ ∫ (x : X), en (fun x d => A x d + t * (AS x d - AL x d)) (fun x => VV x + U x) f x
  let c (x:X):ℝ:=t*0.0085*∑i,x i 0*x i 1
  have s:Sm c:=by fun_prop
  have G:=g.mul (F:=fun x=>Complex.exp (c x*Complex.I)) ((sof.comp s).mul contDiff_const).cexp fun σ x=>by
    --> σ : Equiv.Perm (Fin 10);  x : Fin 10 → Space
    --> ⊢ (fun x => Complex.exp (↑(c x) * Complex.I)) (x ∘ ⇑σ) = (fun x => Complex.exp (↑(c x) * Complex.I)) x
    simp only [c,Function.comp,Equiv.sum_comp σ fun i=>x i 0*x i 1]
  --> G : Good fun x => Complex.exp (↑(c x) * Complex.I) * f x
  refine (L.p _ G).trans_eq (integral_congr_ae (.of_forall fun x=>?_))
  --> x : X  ⊢ en A (fun x => VV x + U x) (fun x => Complex.exp (↑(c x) * Complex.I) * f x) x = …
  have n (z:ℂ):‖Complex.exp (c x*Complex.I)*z‖=‖z‖:=by simp
  simp only [en,n];congr 1;refine Finset.sum_congr rfl fun d _=>?_
  --> d : Di;  x✝ : d ∈ Finset.univ
  --> ⊢ ‖(fderiv ℝ … x) (ee d) + Complex.I * ↑(A x d) * (Complex.exp (↑(c x) * Complex.I) * f x)‖ ^ 2 / 2 = ‖(fderiv ℝ f x) (ee d) + Complex.I * ↑(A x d + t * (AS x d - AL x d)) * f x‖ ^ 2 / 2
  have a (i k):HasDerivAt (fun u:ℝ=>(x+u•ee d) i k) (ee d i k) 0:=(hasDerivAt_mul_const (ee d i k)).const_add (x i k)
  have b:HasDerivAt (fun u:ℝ=>c (x+u•ee d)) (t*(AS x d-AL x d)) 0:=by
    refine ((HasDerivAt.fun_sum (u:=.univ) fun i _=>(a i 0).fun_mul (a i 1)).const_mul (t*0.0085)).congr_deriv ?_
    --> ⊢ t * 85e-4 * ∑ i, ((ee d i).ofLp 0 * ((x + 0 • ee d) i).ofLp 1 + ((x + 0 • ee d) i).ofLp 0 * (ee d i).ofLp 1) = t * (AS x d - AL x d)
    obtain ⟨i,k⟩:=d;/-> i : Fin 10;  k : Fin 3;  x✝ : (i, k) ∈ Finset.univ;  a : ∀ (i_1 : Fin 10) (k_1 : Fin 3), HasDerivAt (fun u => ((x + u • ee (i, k)) i_1).ofLp k_1) ((ee (i, k) i_1).ofLp k_1) 0  ⊢ t * 85e-4 * ∑ i_1, ((ee (i, k) i_1).ofLp 0 * ((x + 0 • ee (i, k)) i_1).ofLp 1 + ((x + 0 • ee (i, k)) i_1).ofLp 0 * (ee (i, k) i_1).ofLp 1) = t * (AS x (i, k) - AL x (i, k)) -/ fin_cases k <;> simp [eea,AS,AL,ax] <;> ring
  rw [(ld G.s x _).unique ((b.ofReal_comp.mul_const Complex.I).cexp.fun_mul (ld g.s x (ee d)))]
  --> ⊢ ‖Complex.exp (↑(c (x + 0 • ee d)) * Complex.I) * (↑(t * (AS x d - AL x d)) * Complex.I) * f (x + 0 • ee d) + Complex.exp (↑(c (x + 0 • ee d)) * Complex.I) * (fderiv ℝ f x) (ee d) + …‖ ^ 2 / 2 = …
  conv_rhs => rw [←n]
  --> ⊢ … = ‖Complex.exp (↑(c x) * Complex.I) * ((fderiv ℝ f x) (ee d) + …)‖ ^ 2 / 2
  congr 3;simp only [zero_smul,add_zero];push_cast;/-> ⊢ Complex.exp (↑(c x) * Complex.I) * (↑t * (↑(AS x d) - ↑(AL x d)) * Complex.I) * f x + Complex.exp (↑(c x) * Complex.I) * (fderiv ℝ f x) (ee d) + … = Complex.exp (↑(c x) * Complex.I) * ((fderiv ℝ f x) (ee d) + Complex.I * (↑(A x d) + ↑t * (↑(AS x d) - ↑(AL x d))) * f x) -/ ring
set_option maxHeartbeats 3000000
lemma famU : ∃q r m s,Fam q r m s 1 ∧ q 0=0 ∧ ∀g,0≤ g→va q m s g+5.001*(q g^2*m g-g)^2≤0.872 := by
  have p:=Real.cosh_pos
  --> p : ∀ (x : ℝ), 0 < Real.cosh x
  have n:=fun g=>(p g).ne'
  --> n : ∀ (g : ℝ), Real.cosh g ≠ 0
  refine ⟨fun g=>Real.sinh g/Real.cosh g,fun g=>1/Real.cosh g,fun g=>g+0.35,fun _=>1/2,⟨Real.contDiff_sinh.div Real.contDiff_cosh n,contDiff_const.div Real.contDiff_cosh n,by fun_prop,by fun_prop,by simp,fun g=>?_,fun g=>?_⟩,by simp,fun g h=>?_⟩
  --> g : ℝ  ⊢ (Real.sinh g / Real.cosh g) ^ 2 + (1 / Real.cosh g) ^ 2 = 1
  · have:=n g;field_simp;/-> this : Real.cosh g ≠ 0  ⊢ Real.sinh g ^ 2 + 1 = Real.cosh g ^ 2 -/ linarith [Real.cosh_sq g]
  --> g : ℝ
  --> ⊢ deriv (fun g => Real.sinh g / Real.cosh g) g ^ 2 + deriv (fun g => 1 / Real.cosh g) g ^ 2 + (Real.sinh g / Real.cosh g) ^ 2 * ((deriv (fun g => g + 0.35) g / (1 / 2)) ^ 2 / 4 + (deriv (fun x => 1 / 2) g / (1 / 2)) ^ 2 / 2) ≤ 1
  · rw [((Real.hasDerivAt_sinh g).fun_div (Real.hasDerivAt_cosh g) (n g)).deriv,((hasDerivAt_const g (1:ℝ)).fun_div (Real.hasDerivAt_cosh g) (n g)).deriv]
    --> ⊢ ((Real.cosh g * Real.cosh g - Real.sinh g * Real.sinh g) / Real.cosh g ^ 2) ^ 2 + ((0 * Real.cosh g - 1 * Real.sinh g) / Real.cosh g ^ 2) ^ 2 + … ≤ 1
    have:=n g;have:=Real.cosh_sq g
    --> this✝ : Real.cosh g ≠ 0;  this : Real.cosh g ^ 2 = Real.sinh g ^ 2 + 1
    apply le_of_eq;simp;field_simp;/-> ⊢ ((Real.cosh g ^ 2 - Real.sinh g ^ 2) ^ 2 + Real.sinh g ^ 2) * 4 + Real.cosh g ^ 2 * Real.sinh g ^ 2 * 2 ^ 2 = Real.cosh g ^ 4 * 4 -/ grind
  --> g : ℝ;  h : 0 ≤ g
  --> ⊢ va (fun g => Real.sinh g / Real.cosh g) (fun g => g + 0.35) (fun x => 1 / 2) g + 5.001 * ((fun g => Real.sinh g / Real.cosh g) g ^ 2 * (fun g => g + 0.35) g - g) ^ 2 ≤ 0.872
  have s:g+g^3/6+g^5/120≤Real.sinh g:=by
    have:=sum_le_hasSum (Finset.range 3) (fun i _=>by positivity) (Real.hasSum_sinh g)
    --> this : ∑ i ∈ Finset.range 3, g ^ (2 * i + 1) / ↑(2 * i + 1).factorial ≤ Real.sinh g
    norm_num [Finset.sum_range_succ,Nat.factorial] at this;/-> this : g + g ^ 3 / 6 + g ^ 5 / 120 ≤ Real.sinh g -/ linarith
  obtain ⟨t,t0,e⟩:∃t,0≤ t ∧ Real.sinh g^2=(g+g^3/6+g^5/120)^2+t:=⟨_,sub_nonneg.2 (pow_le_pow_left₀ (by positivity) s 2),by ring⟩
  have a:0≤1.494+0.0187*(g+g^3/6+g^5/120)^2-(g+0.35)^2+3.5007*g:=by
    nlinarith [pow_nonneg h 6,pow_nonneg h 8,pow_nonneg h 10,sq_nonneg (g^2-20),sq_nonneg (g^3-20*g),sq_nonneg (g-4),mul_nonneg h (sq_nonneg (g-4)),sq_nonneg (g^2-4*g)]
  have b:0≤0.872-5.001*g^2+(1.494-(g+0.35)^2+3.5007*g)*(g+g^3/6+g^5/120)^2+0.00937*(g+g^3/6+g^5/120)^4:=by
    have l:=h
    --> l : 0 ≤ g
    rcases le_total g (1/2) with r|l
    --> r : g ≤ 1 / 2
    · have k (i j:ℕ):=mul_nonneg (pow_nonneg (sub_nonneg.2 l) i) (pow_nonneg (sub_nonneg.2 r) j)
      --> k : ∀ (i j : ℕ), 0 ≤ (g - 0) ^ i * (1 / 2 - g) ^ j
      linarith only [k 0 20,k 1 19,k 2 18,k 3 17,k 4 16,k 5 15,k 6 14,k 7 13,k 8 12,k 9 11,k 10 10,k 11 9,k 12 8,k 13 7,k 14 6,k 15 5,k 16 4,k 17 3,k 18 2,k 19 1,k 20 0]
    --> l : 1 / 2 ≤ g
    rcases le_total g (1) with r|l
    --> r : g ≤ 1
    · have k (i j:ℕ):=mul_nonneg (pow_nonneg (sub_nonneg.2 l) i) (pow_nonneg (sub_nonneg.2 r) j)
      --> k : ∀ (i j : ℕ), 0 ≤ (g - 1 / 2) ^ i * (1 - g) ^ j
      linarith only [k 0 20,k 1 19,k 2 18,k 3 17,k 4 16,k 5 15,k 6 14,k 7 13,k 8 12,k 9 11,k 10 10,k 11 9,k 12 8,k 13 7,k 14 6,k 15 5,k 16 4,k 17 3,k 18 2,k 19 1,k 20 0]
    --> l : 1 ≤ g
    rcases le_total g (5) with r|l
    --> r : g ≤ 5
    · have k (i j:ℕ):=mul_nonneg (pow_nonneg (sub_nonneg.2 l) i) (pow_nonneg (sub_nonneg.2 r) j)
      --> k : ∀ (i j : ℕ), 0 ≤ (g - 1) ^ i * (5 - g) ^ j
      linarith only [k 0 20,k 1 19,k 2 18,k 3 17,k 4 16,k 5 15,k 6 14,k 7 13,k 8 12,k 9 11,k 10 10,k 11 9,k 12 8,k 13 7,k 14 6,k 15 5,k 16 4,k 17 3,k 18 2,k 19 1,k 20 0]
    --> l : 5 ≤ g
    have k:=pow_nonneg (sub_nonneg.2 l)
    --> k : ∀ (n : ℕ), 0 ≤ (g - 5) ^ n
    linarith only [k 1,k 2,k 3,k 4,k 5,k 6,k 7,k 8,k 9,k 10,k 11,k 12,k 13,k 14,k 15,k 16,k 17,k 18,k 19,k 20]
  simp only [va,div_pow,Real.cosh_sq,e]
  --> ⊢ ((g + g ^ 3 / 6 + g ^ 5 / 120) ^ 2 + t) / ((g + g ^ 3 / 6 + g ^ 5 / 120) ^ 2 + t + 1) * ((g + 0.35) ^ 2 + 1 ^ 2 / 2 ^ 2) - (((g + g ^ 3 / 6 + g ^ 5 / 120) ^ 2 + t) / ((g + g ^ 3 / 6 + g ^ 5 / 120) ^ 2 + t + 1) * (g + 0.35)) ^ 2 + 5.001 * (((g + g ^ 3 / 6 + g ^ 5 / 120) ^ 2 + t) / ((g + g ^ 3 / 6 + g ^ 5 / 120) ^ 2 + t + 1) * (g + 0.35) - g) ^ 2 ≤ 0.872
  rw [show (g+g^3/6+g^5/120)^4=((g+g^3/6+g^5/120)^2)^2 by ring] at b
  --> b : 0 ≤ … + 937e-5 * ((g + g ^ 3 / 6 + g ^ 5 / 120) ^ 2) ^ 2
  have u0:=sq_nonneg (g+g^3/6+g^5/120)
  --> u0 : 0 ≤ (g + g ^ 3 / 6 + g ^ 5 / 120) ^ 2
  generalize (g+g^3/6+g^5/120)^2=u at *
  --> u : ℝ;  e : Real.sinh g ^ 2 = u + t;  a : 0 ≤ 1.494 + 187e-4 * u - (g + 0.35) ^ 2 + 3.5007 * g
  --> b : 0 ≤ 0.872 - 5.001 * g ^ 2 + (1.494 - (g + 0.35) ^ 2 + 3.5007 * g) * u + 937e-5 * u ^ 2
  --> u0 : 0 ≤ u
  --> ⊢ (u + t) / (u + t + 1) * ((g + 0.35) ^ 2 + 1 ^ 2 / 2 ^ 2) - ((u + t) / (u + t + 1) * (g + 0.35)) ^ 2 + 5.001 * ((u + t) / (u + t + 1) * (g + 0.35) - g) ^ 2 ≤ 0.872
  field_simp
  --> ⊢ (u + t) * ((u + t + 1) * ((g + 0.35) ^ 2 * 2 ^ 2 + 1) - (u + t) * (g + 0.35) ^ 2 * 2 ^ 2) + 2 ^ 2 * 5.001 * ((u + t) * (g + 0.35) - (u + t + 1) * g) ^ 2 ≤ (u + t + 1) ^ 2 * 2 ^ 2 * 0.872
  nlinarith [mul_nonneg a t0,mul_nonneg u0 t0,sq_nonneg t,sq_nonneg u]
lemma rt {e:ℝ} (p:0< e) : ∃u:ℝ→ℝ,Sm u ∧ (∀g,0< u g) ∧ (∀g,u g^2=g^2+e) ∧ ∀g,HasDerivAt u (g/u g) g := by
  have n (g:ℝ):0< g^2+e:=by positivity
  refine ⟨fun g=>√(g^2+e),ContDiff.sqrt (by fun_prop) fun g=>(n g).ne',fun g=>by positivity,fun g=>Real.sq_sqrt (n g).le,fun g=>(((hasDerivAt_pow 2 g).add_const e).sqrt (n g).ne').congr_deriv (by norm_num;/-> g : ℝ  ⊢ 2 * g / (2 * √(g ^ 2 + e)) = g / √(g ^ 2 + e) -/ ring)⟩
lemma famL {e:ℝ} (p:0< e) (p1:e≤1) : ∃q r m s,Fam q r m s 2.1104 ∧ q 0=0 ∧ (∀g,va q m s g≤1.4096) ∧ ∀g,0≤ g→|q g^2*m g-g|≤ e := by
  obtain ⟨u,su,pu,eu,du⟩:=rt (pow_pos p 2)
  --> u : ℝ → ℝ;  su : ContDiff ℝ (↑⊤) u;  pu : ∀ (g : ℝ), 0 < u g;  eu : ∀ (g : ℝ), u g ^ 2 = g ^ 2 + e ^ 2
  --> du : ∀ (g : ℝ), HasDerivAt u (g / u g) g
  obtain ⟨w,sw,pw,ew,dw⟩:=rt one_pos
  --> w : ℝ → ℝ;  sw : ContDiff ℝ (↑⊤) w;  pw : ∀ (g : ℝ), 0 < w g;  ew : ∀ (g : ℝ), w g ^ 2 = g ^ 2 + 1
  --> dw : ∀ (g : ℝ), HasDerivAt w (g / w g) g
  have nu:=fun g=>(pu g).ne'
  --> nu : ∀ (g : ℝ), u g ≠ 0
  have nw:=fun g=>(pw g).ne'
  --> nw : ∀ (g : ℝ), w g ≠ 0
  have y1 (g):(g/u g)^2≤1:=by rw [div_pow,eu,div_le_one (by positivity)];/-> ⊢ g ^ 2 ≤ g ^ 2 + e ^ 2 -/ nlinarith
  have o (g):(g/w g)^2+(1/w g)^2=1:=by have:=nw g;field_simp;/-> this : w g ≠ 0  ⊢ g ^ 2 + 1 = w g ^ 2 -/ rw [ew]
  refine ⟨fun g=>g/w g,fun g=>1/w g,fun g=>w g^2/u g,fun g=>16/25*w g/u g,⟨contDiff_id.div sw nw,contDiff_const.div sw nw,(sw.pow 2).div su nu,(contDiff_const.mul sw).div su nu,?_,o,?_⟩,by simp,?_,?_⟩
  --> ⊢ ∀ (g : ℝ), 0 < 16 / 25 * w g / u g
  all_goals intro g;have a:=pu g;have b:=pw g
  --> g : ℝ;  a : 0 < u g;  b : 0 < w g
  · positivity
  --> g : ℝ;  a : 0 < u g;  b : 0 < w g
  --> ⊢ deriv (fun g => g / w g) g ^ 2 + deriv (fun g => 1 / w g) g ^ 2 + (g / w g) ^ 2 * ((deriv (fun g => w g ^ 2 / u g) g / (16 / 25 * w g / u g)) ^ 2 / 4 + (deriv (fun g => 16 / 25 * w g / u g) g / (16 / 25 * w g / u g)) ^ 2 / 2) ≤ 2.1104
  · rw [((hasDerivAt_id' g).fun_div (dw g) (nw g)).deriv,((hasDerivAt_const g (1:ℝ)).fun_div (dw g) (nw g)).deriv,(((dw g).fun_pow 2).fun_div (du g) (nu g)).deriv,(((dw g).const_mul (16/25)).fun_div (du g) (nu g)).deriv]
    --> ⊢ ((1 * w g - g * (g / w g)) / w g ^ 2) ^ 2 + ((0 * w g - 1 * (g / w g)) / w g ^ 2) ^ 2 + (g / w g) ^ 2 * (((↑2 * w g ^ (2 - 1) * (g / w g) * u g - w g ^ 2 * (g / u g)) / u g ^ 2 / (16 / 25 * w g / u g)) ^ 2 / 4 + ((16 / 25 * (g / w g) * u g - 16 / 25 * w g * (g / u g)) / u g ^ 2 / (16 / 25 * w g / u g)) ^ 2 / 2) ≤ 2.1104
    have k (P R y:ℝ) (h:P+R=1) (_:y≤1) (_:0≤P) (_:0≤R) (_:P≤ y):R*((1-P)^2+P*R)+(2*P-y)^2*(625/1024)+R*(P-y)^2/2≤2.1104:=by
      have h1:(P-y)^2≤1:=by nlinarith
      have h2:(2*P-y)^2≤1:=by nlinarith
      have h3:(1-P)^2+P*R=R:=by grind
      rw [h3];/-> ⊢ R * R + (2 * P - y) ^ 2 * (625 / 1024) + R * (P - y) ^ 2 / 2 ≤ 2.1104 -/ nlinarith
    refine le_of_eq_of_le ?_ (k _ _ _ (o g) (y1 g) (sq_nonneg _) (sq_nonneg _) (by rw [div_pow,div_pow,eu,ew];gcongr;/-> ⊢ e ^ 2 ≤ 1 -/ nlinarith))
    --> ⊢ … = (1 / w g) ^ 2 * ((1 - (g / w g) ^ 2) ^ 2 + (g / w g) ^ 2 * (1 / w g) ^ 2) + (2 * (g / w g) ^ 2 - (g / u g) ^ 2) ^ 2 * (625 / 1024) + (1 / w g) ^ 2 * ((g / w g) ^ 2 - (g / u g) ^ 2) ^ 2 / 2
    norm_num;field_simp;/-> ⊢ (((w g ^ 2 - g ^ 2) ^ 2 + g ^ 2) * 2 * u g ^ 4 * 16 ^ 2 * 4 + g ^ 4 * (w g ^ 2 * 2 * (2 * u g ^ 2 - w g ^ 2) ^ 2 * 25 ^ 2 + 16 ^ 2 * 4 * (u g ^ 2 - w g ^ 2) ^ 2)) * 1024 = 16 ^ 2 * 4 * (2 * (((w g ^ 2 - g ^ 2) ^ 2 + g ^ 2) * u g ^ 4 * 1024 + w g ^ 2 * g ^ 4 * (2 * u g ^ 2 - w g ^ 2) ^ 2 * 625) + g ^ 4 * (u g ^ 2 - w g ^ 2) ^ 2 * 1024) -/ ring
  --> g : ℝ;  a : 0 < u g;  b : 0 < w g
  --> ⊢ va (fun g => g / w g) (fun g => w g ^ 2 / u g) (fun g => 16 / 25 * w g / u g) g ≤ 1.4096
  · have:va (fun g=>g/w g) (fun g=>w g^2/u g) (fun g=>16/25*w g/u g) g=(g/u g)^2*(w g^2-g^2+256/625):=by unfold va;field_simp;/-> ⊢ g ^ 2 * (w g ^ 2 * 25 ^ 2 + 16 ^ 2 - g ^ 2 * 25 ^ 2) * 625 = g ^ 2 * 25 ^ 2 * ((w g ^ 2 - g ^ 2) * 625 + 256) -/ ring
    rw [this,ew];/-> ⊢ (g / u g) ^ 2 * (g ^ 2 + 1 - g ^ 2 + 256 / 625) ≤ 1.4096 -/ nlinarith [y1 g]
  --> g : ℝ;  a : 0 < u g;  b : 0 < w g
  --> ⊢ 0 ≤ g → |(fun g => g / w g) g ^ 2 * (fun g => w g ^ 2 / u g) g - g| ≤ e
  · intro h
    --> h : 0 ≤ g
    have:(g/w g)^2*(w g^2/u g)-g=g*(g-u g)/u g:=by field_simp
    have c:g≤ u g:=by nlinarith [eu g]
    have d:u g≤ g+e:=by nlinarith [eu g]
    beta_reduce
    --> ⊢ |(g / w g) ^ 2 * (w g ^ 2 / u g) - g| ≤ e
    rw [this,abs_le,le_div_iff₀ a,div_le_iff₀ a];/-> ⊢ -e * u g ≤ g * (g - u g) ∧ g * (g - u g) ≤ e * u g -/ constructor <;> nlinarith
def l0 : Fin 9→ℝ := ![9.368,8.113,7.58,7.331,7.256,7.331,7.58,8.113,9.368]
lemma lpp (k) : 0< l0 k := by fin_cases k <;> norm_num [l0]
lemma i2 {f:X→ℂ} (s:Sm f) (c:HasCompactSupport f) : Integrable fun x=>‖f x‖^2 :=
  (s.continuous.norm.pow 2).integrable_of_hasCompactSupport (.intro c fun x h=>by simp [image_eq_zero_of_notMem_tsupport h])
lemma clo {A:X→Di→ℝ} {C:ℝ} (a:∀d,Continuous fun x=>A x d) (h:∀e:ℝ,0< e→e<1→∃A',Low A' (fun _=>C) ∧ ∀x d,|A' x d-A x d|≤ e) : Low A fun _=>C := by
  refine ⟨a,continuous_const,fun f g=>?_⟩
  --> f : X → ℂ;  g : Good f  ⊢ 0 ≤ ∫ (x : X), en A (fun x => VV x + C) f x
  have i:=g.i a (continuous_const (y:=C))
  --> i : Integrable (en A (fun x => VV x + C) f) volume
  have j:=ien a (continuous_const (y:=30)) g.s g.c
  --> j : Integrable (en A (fun x => 30) f) volume
  have c:Continuous fun e:ℝ=>(∫x,en A (fun x=>VV x+C) f x)+e*∫x,en A (fun _=>30) f x:=continuous_const.add (continuous_id.mul continuous_const)
  --> c : Continuous fun e => (∫ (x : X), en A (fun x => VV x + C) f x) + e * ∫ (x : X), en A (fun x => 30) f x
  refine ge_of_tendsto ((c.tendsto' 0 _ (by simp)).mono_left (nhdsWithin_le_nhds (s:=Set.Ioi 0))) ?_
  --> ⊢ ∀ᶠ (c : ℝ) in 𝓝[>] 0, 0 ≤ (∫ (x : X), en A (fun x => VV x + C) f x) + c * ∫ (x : X), en A (fun x => 30) f x
  filter_upwards [Ioo_mem_nhdsGT one_pos] with e ⟨p,q⟩
  --> e : ℝ;  p : 0 < e;  q : e < 1
  --> ⊢ 0 ≤ (∫ (x : X), en A (fun x => VV x + C) f x) + e * ∫ (x : X), en A (fun x => 30) f x
  obtain ⟨B,L,b⟩:=h e p q
  --> B : X → Di → ℝ;  L : Low B fun x => C;  b : ∀ (x : X) (d : Di), |B x d - A x d| ≤ e
  rw [←integral_const_mul,←integral_add i (j.const_mul e)]
  --> ⊢ 0 ≤ ∫ (a : X), en A (fun x => VV x + C) f a + e * en A (fun x => 30) f a
  refine (L.p f g).trans (integral_mono (g.i L.a L.u) (i.add (j.const_mul e)) fun x=>?_)
  --> x : X  ⊢ en B (fun x => VV x + C) f x ≤ en A (fun x => VV x + C) f x + e * en A (fun x => 30) f x
  have k (u v t:ℝ) (h:|t|≤ e):(u+t*v)^2≤(1+e)*u^2+2*e*v^2:=by
    obtain ⟨h1,h2⟩:=abs_le.1 h
    --> h1 : -e ≤ t;  h2 : t ≤ e
    have:t^2≤ e:=by nlinarith
    nlinarith [mul_nonneg (sub_nonneg.2 h1) (sq_nonneg (u+v)),mul_nonneg (sub_nonneg.2 h2) (sq_nonneg (u+v)),mul_nonneg (sub_nonneg.2 h1) (sq_nonneg (u-v)),mul_nonneg (sub_nonneg.2 this) (sq_nonneg v)]
  have m (d) (p z:ℂ):‖p+Complex.I*B x d*z‖^2/2≤(1+e)*(‖p+Complex.I*A x d*z‖^2/2)+e*‖z‖^2:=by
    cx;/-> ⊢ ((p.re + (0 - B x d * z.im)) ^ 2 + (p.im + B x d * z.re) ^ 2) / 2 ≤ (1 + e) * (((p.re + (0 - A x d * z.im)) ^ 2 + (p.im + A x d * z.re) ^ 2) / 2) + e * (z.re ^ 2 + z.im ^ 2) -/ linarith [k (p.re-A x d*z.im) (-z.im) _ (b x d),k (p.im+A x d*z.re) z.re _ (b x d)]
  have:=Finset.sum_le_sum (s:=.univ) fun d _=>m d (fderiv ℝ f x (ee d)) (f x)
  --> this : ∑ i, ‖(fderiv ℝ f x) (ee i) + Complex.I * ↑(B x i) * f x‖ ^ 2 / 2 ≤ ∑ i, ((1 + e) * (‖(fderiv ℝ f x) (ee i) + Complex.I * ↑(A x i) * f x‖ ^ 2 / 2) + e * ‖f x‖ ^ 2)
  rw [Finset.sum_add_distrib,←Finset.mul_sum] at this
  --> this : … ≤ (1 + e) * ∑ i, … / 2 + ∑ x_1, e * ‖f x‖ ^ 2
  norm_num at this
  --> this : … ≤ … + 30 * (e * ‖f x‖ ^ 2)
  simp only [en];/-> ⊢ ∑ d, ‖(fderiv ℝ f x) (ee d) + Complex.I * ↑(B x d) * f x‖ ^ 2 / 2 + (VV x + C) * ‖f x‖ ^ 2 ≤ ∑ d, ‖(fderiv ℝ f x) (ee d) + Complex.I * ↑(A x d) * f x‖ ^ 2 / 2 + (VV x + C) * ‖f x‖ ^ 2 + e * (∑ d, ‖(fderiv ℝ f x) (ee d) + Complex.I * ↑(A x d) * f x‖ ^ 2 / 2 + 30 * ‖f x‖ ^ 2) -/ linarith
lemma lower {C} (L:Low (fun _ _=>0) fun _=>C) : Low AS fun _=>C+0.50631 := by
  suffices h:Low AL fun _=>C+0.50631 from (gau h 1).mono (by simp) h.u fun _=>le_rfl
  --> ⊢ Low AL fun x => C + 0.50631
  refine clo cL fun e p p1=>?_
  --> e : ℝ;  p : 0 < e;  p1 : e < 1
  --> ⊢ ∃ A', (Low A' fun x => C + 0.50631) ∧ ∀ (x : X) (d : Di), |A' x d - AL x d| ≤ e
  have p':0< e/10:=by positivity
  obtain ⟨q,r,m,s,F,z,v,b⟩:=famL p' (by linarith)
  --> q r m s : ℝ → ℝ;  F : Fam q r m s 2.1104;  z : q 0 = 0;  v : ∀ (g : ℝ), va q m s g ≤ 1.4096
  --> b : ∀ (g : ℝ), 0 ≤ g → |q g ^ 2 * m g - g| ≤ e / 10
  obtain ⟨g,G,H⟩:=chain L F z (-0.017) (by norm_num) (fun k=>1.106*l0 k) (fun k=>by linarith [lpp k]) p'
  --> g : Fin 9 → X → ℝ;  G : ∀ (k : Fin 9) (x : X), 0 ≤ g k x ∧ |g k x - gap k x / (1.106 * l0 k)| ≤ e / 10
  --> H : Low (fun x d => 0 + ax (fun i => -17e-3 * ((x i).ofLp 1 + ∑ k, 1.106 * l0 k * (q (g k x) ^ 2 * m (g k x) - gap k x / (1.106 * l0 k)) * vv k ((rk x) i))) d) fun x => C + 8501e-6 + ∑ k, (2 * 2.1104 / (1.106 * l0 k) ^ 2 + 17e-3 ^ 2 * (1.106 * l0 k) ^ 2 * ww k * va q m s (g k x)) / 2
  refine ⟨_,H.mono (fun _ _=>rfl) continuous_const fun x=>?_,fun x d=>?_⟩
  --> x : X
  --> ⊢ C + 8501e-6 + ∑ k, (2 * 2.1104 / (1.106 * l0 k) ^ 2 + 17e-3 ^ 2 * (1.106 * l0 k) ^ 2 * ww k * va q m s (g k x)) / 2 ≤ C + 0.50631
  · have w (k):0≤ ww k:=by rw [←vw];/-> ⊢ 0 ≤ ∑ i, vv k i ^ 2 -/ positivity
    trans C+0.008501+∑k,(2*2.1104/(1.106*l0 k)^2+0.017^2*(1.106*l0 k)^2*ww k*1.4096)/2
    --> ⊢ … ≤ C + 8501e-6 + ∑ k, (2 * 2.1104 / (1.106 * l0 k) ^ 2 + 17e-3 ^ 2 * (1.106 * l0 k) ^ 2 * ww k * 1.4096) / 2
    · gcongr with k
      --> k : Fin 9;  a✝ : k ∈ Finset.univ  ⊢ 0 ≤ 17e-3 ^ 2 * (1.106 * l0 k) ^ 2 * ww k
      · have:=w k;/-> this : 0 ≤ ww k -/ positivity
      --> k : Fin 9;  a✝ : k ∈ Finset.univ  ⊢ va q m s (g k x) ≤ 1.4096
      · exact v _
    --> ⊢ C + 8501e-6 + ∑ k, (2 * 2.1104 / (1.106 * l0 k) ^ 2 + … * 1.4096) / 2 ≤ C + 0.50631
    simp only [Fin.sum_univ_succ,l0,ww,Matrix.cons_val_succ];norm_num;/-> ⊢ C + 8501 / 1000000 + 17042471675668092640472794100818534136021472826484070071907 / 34235484376038422227945169353276200759570312500000000000000 ≤ C + 50631 / 100000 -/ linarith
  --> x : X;  d : Di
  --> ⊢ |0 + ax (fun i => -17e-3 * ((x i).ofLp 1 + ∑ k, 1.106 * l0 k * (q (g k x) ^ 2 * m (g k x) - gap k x / (1.106 * l0 k)) * vv k ((rk x) i))) d - AL x d| ≤ e
  unfold AL ax;split_ifs
  swap
  --> h✝ : ¬d.2 = 0  ⊢ |0 + 0 - 0| ≤ e
  · simpa using p.le
  --> h✝ : d.2 = 0  ⊢ |0 + … d.1 - (fun i => -17e-3 * (x i).ofLp 1) d.1| ≤ e
  have t (k i):|1.106*l0 k*(q (g k x)^2*m (g k x)-gap k x/(1.106*l0 k))*vv k i|≤11*(e/10+e/10)*1:=by
    rw [abs_mul,abs_mul];gcongr
    --> ⊢ |1.106 * l0 k| ≤ 11
    · fin_cases k <;> norm_num [l0]
    --> ⊢ |q (g k x) ^ 2 * m (g k x) - gap k x / (1.106 * l0 k)| ≤ e / 10 + e / 10
    · exact (abs_sub_le _ (g k x) _).trans (add_le_add (b _ (G k x).1) (G k x).2)
    --> ⊢ |vv k i| ≤ 1
    · unfold vv;/-> ⊢ |(if ↑k < ↑i then 1 else 0) - (9 - ↑↑k) / 10| ≤ 1 -/ split_ifs <;> fin_cases k <;> norm_num
  have:=abs_le.1 ((Finset.abs_sum_le_sum_abs _ .univ).trans (Finset.sum_le_sum fun k _=>t k (rk x d.1)))
  --> this : -∑ i, 11 * (e / 10 + e / 10) * 1 ≤ ∑ i, 1.106 * l0 i * (q (g i x) ^ 2 * m (g i x) - gap i x / (1.106 * l0 i)) * vv i ((rk x) d.1) ∧ ∑ i, 1.106 * l0 i * (q (g i x) ^ 2 * m (g i x) - gap i x / (1.106 * l0 i)) * vv i ((rk x) d.1) ≤ ∑ i, 11 * (e / 10 + e / 10) * 1
  simp only [Finset.sum_const,Finset.card_fin,nsmul_eq_mul,Nat.cast_ofNat] at this
  --> this : -(9 * (11 * (e / 10 + e / 10) * 1)) ≤ ∑ x_1, 1.106 * l0 x_1 * (q (g x_1 x) ^ 2 * m (g x_1 x) - gap x_1 x / (1.106 * l0 x_1)) * vv x_1 ((rk x) d.1) ∧ ∑ x_1, 1.106 * l0 x_1 * (q (g x_1 x) ^ 2 * m (g x_1 x) - gap x_1 x / (1.106 * l0 x_1)) * vv x_1 ((rk x) d.1) ≤ 9 * (11 * (e / 10 + e / 10) * 1)
  beta_reduce
  --> ⊢ |0 + -17e-3 * ((x d.1).ofLp 1 + ∑ k, … * vv k ((rk x) d.1)) - -17e-3 * (x d.1).ofLp 1| ≤ e
  rw [abs_le];/-> ⊢ -e ≤ … ∧ 0 + -17e-3 * ((x d.1).ofLp 1 + ∑ k, 1.106 * l0 k * (q (g k x) ^ 2 * m (g k x) - gap k x / (1.106 * l0 k)) * vv k ((rk x) d.1)) - -17e-3 * (x d.1).ofLp 1 ≤ e -/ constructor <;> linarith
lemma mat (b:Fin 9→ℝ) : ∑i,(∑k,b k*vv k i)^2≤∑k,5*ww k*b k^2 := by
  have:0≤∑k:Fin 9,∑l:Fin 9,(((min k.val l.val+1)*(9-max k.val l.val):ℕ):ℝ)*(b k-b l)^2:=by positivity
  simp only [Fin.sum_univ_succ,vv,ww] at this ⊢
  norm_num at this ⊢
  linarith
abbrev MM := molecule 10 5 nuclei
def er (f:X→ℝ) (x:X) := (∑d,D f x d^2/2)+VV x*f x^2
lemma ere (f) : MM.energy f=∫x,er f x := by
  simp [Particles.energy,kinetic,er,D,ee,Fintype.sum_prod_type,VV,molecule]
lemma enr {f:X→ℝ} (s:Sm f) (A U x) : en A U (fun x=>f x) x=er f x+(U x-VV x+(∑d,A x d^2)/2)*f x^2 := by
  have this (d):‖fderiv ℝ (fun x=>(f x:ℂ)) x (ee d)+Complex.I*A x d*f x‖^2/2=D f x d^2/2+A x d^2*(f x^2/2):=by
    rw [(ld (f:=fun x=>(f x:ℂ)) (sof.comp s) x _).unique (ld s x (ee d)).ofReal_comp,D];cx;/-> ⊢ ((fderiv ℝ f x) (ee d) ^ 2 + (A x d * f x) ^ 2) / 2 = (fderiv ℝ f x) (ee d) ^ 2 / 2 + A x d ^ 2 * (f x ^ 2 / 2) -/ ring
  simp only [en,this,Finset.sum_add_distrib,←Finset.sum_mul,er];cx;/-> ⊢ ∑ x_1, D f x x_1 ^ 2 / 2 + (∑ i, A x i ^ 2) * (f x ^ 2 / 2) + U x * (f x ^ 2 + 0 ^ 2) = ∑ d, D f x d ^ 2 / 2 + VV x * f x ^ 2 + (U x - VV x + (∑ i, A x i ^ 2) / 2) * f x ^ 2 -/ ring
lemma upper {C} (L:Low AS fun _=>C) {f:X→ℝ} (sf:Sm f) (gf:Good fun x=>f x) : 0≤∫x,en (fun _ _=>0) (fun x=>VV x+(C+0.2781)) (fun x=>f x) x := by
  have L2:Low AL fun _=>C:=(gau L (-1)).mono (by simp) L.u fun _=>le_rfl
  --> L2 : Low AL fun x => C
  obtain ⟨q,r,m,s,F,z,v⟩:=famU
  --> q r m s : ℝ → ℝ;  F : Fam q r m s 1;  z : q 0 = 0
  --> v : ∀ (g : ℝ), 0 ≤ g → va q m s g + 5.001 * (q g ^ 2 * m g - g) ^ 2 ≤ 0.872
  obtain ⟨g,G,H⟩:=chain L2 F z 0.017 rfl (fun k=>1.035*l0 k) (fun k=>by linarith [lpp k]) (δ:=1/1000000) (by norm_num)
  --> g : Fin 9 → X → ℝ
  --> G : ∀ (k : Fin 9) (x : X), 0 ≤ g k x ∧ |g k x - gap k x / (1.035 * l0 k)| ≤ 1 / 1000000
  --> H : Low (fun x d => AL x d + ax (fun i => 17e-3 * ((x i).ofLp 1 + ∑ k, 1.035 * l0 k * (q (g k x) ^ 2 * m (g k x) - gap k x / (1.035 * l0 k)) * vv k ((rk x) i))) d) fun x => C + 8501e-6 + ∑ k, (2 * 1 / (1.035 * l0 k) ^ 2 + 17e-3 ^ 2 * (1.035 * l0 k) ^ 2 * ww k * va q m s (g k x)) / 2
  refine (H.p _ gf).trans (integral_mono (gf.i H.a H.u) (gf.i (fun _=>continuous_const) continuous_const) fun x=>?_)
  --> x : X
  --> ⊢ en (fun x d => AL x d + ax (fun i => 17e-3 * ((x i).ofLp 1 + ∑ k, 1.035 * l0 k * (q (g k x) ^ 2 * m (g k x) - gap k x / (1.035 * l0 k)) * vv k ((rk x) i))) d) (fun x => VV x + (C + 8501e-6 + ∑ k, (2 * 1 / (1.035 * l0 k) ^ 2 + 17e-3 ^ 2 * (1.035 * l0 k) ^ 2 * ww k * va q m s (g k x)) / 2)) (fun x => ↑(f x)) x ≤ …
  simp only [enr sf]
  --> ⊢ er f x + (… - VV x + (∑ d, (AL x d + ax (fun i => 17e-3 * ((x i).ofLp 1 + ∑ x_1, 1.035 * l0 x_1 * (q (g x_1 x) ^ 2 * m (g x_1 x) - gap x_1 x / (1.035 * l0 x_1)) * vv x_1 ((rk x) i))) d) ^ 2) / 2) * f x ^ 2 ≤ er f x + (VV x + (C + 0.2781) - VV x + (∑ d, 0 ^ 2) / 2) * f x ^ 2
  refine add_le_add le_rfl (mul_le_mul_of_nonneg_right ?_ (sq_nonneg _))
  --> ⊢ … + … ≤ VV x + (C + 0.2781) - VV x + (∑ d, 0 ^ 2) / 2
  have e (b:Fin 10→ℝ) (d):AL x d+ax (fun i=>0.017*(x i 1+b i)) d=0.017*ax b d:=by unfold AL ax;/-> ⊢ ((if d.2 = 0 then (fun i => -17e-3 * (x i).ofLp 1) d.1 else 0) + if d.2 = 0 then … d.1 else 0) = 17e-3 * if d.2 = 0 then b d.1 else 0 -/ split_ifs <;> ring
  simp only [e,mul_pow (0.017:ℝ),←Finset.mul_sum,sqax]
  --> ⊢ … + (17e-3 ^ 2 * ∑ i, (∑ x_1, …) ^ 2) / 2 ≤ …
  let b (k):=q (g k x)^2*m (g k x)-gap k x/(1.035*l0 k)
  have M:=mat fun k=>1.035*l0 k*b k
  --> M : ∑ i, (∑ k, 1.035 * l0 k * b k * vv k i) ^ 2 ≤ ∑ k, 5 * ww k * (1.035 * l0 k * b k) ^ 2
  have t (k):(2*1/(1.035*l0 k)^2+0.017^2*(1.035*l0 k)^2*ww k*va q m s (g k x))/2+0.017^2/2*(5*ww k*(1.035*l0 k*b k)^2)≤(2*1/(1.035*l0 k)^2+0.017^2*(1.035*l0 k)^2*ww k*0.87201)/2:=by
    have a:=pow_le_pow_left₀ (abs_nonneg _) (G k x).2 2
    --> a : |g k x - gap k x / (1.035 * l0 k)| ^ 2 ≤ (1 / 1000000) ^ 2
    rw [sq_abs] at a
    --> a : (g k x - gap k x / (1.035 * l0 k)) ^ 2 ≤ (1 / 1000000) ^ 2
    have:va q m s (g k x)+5*b k^2≤0.87201:=by
      simp only [b];generalize gap k x/(1.035*l0 k)=y at a ⊢
      --> y : ℝ;  a : (g k x - y) ^ 2 ≤ (1 / 1000000) ^ 2
      --> ⊢ va q m s (g k x) + 5 * (q (g k x) ^ 2 * m (g k x) - y) ^ 2 ≤ 0.87201
      linarith [v _ (G k x).1,sq_nonneg (q (g k x)^2*m (g k x)-g k x-5000*(g k x-y))]
    have w:0≤ l0 k^2*ww k:=by rw [←vw];/-> ⊢ 0 ≤ l0 k ^ 2 * ∑ i, vv k i ^ 2 -/ positivity
    linarith [mul_le_mul_of_nonneg_left this w]
  have T:=(Finset.sum_le_sum (s:=.univ) fun k _=>t k).trans (c:=0.26959) (by simp only [Fin.sum_univ_succ,l0,ww,Matrix.cons_val_succ];norm_num)
  --> T : ∑ i, ((2 * 1 / (1.035 * l0 i) ^ 2 + 17e-3 ^ 2 * (1.035 * l0 i) ^ 2 * ww i * va q m s (g i x)) / 2 + 17e-3 ^ 2 / 2 * (5 * ww i * (1.035 * l0 i * b i) ^ 2)) ≤ 0.26959
  rw [Finset.sum_add_distrib,←Finset.mul_sum] at T
  --> T : ∑ x_1, (2 * 1 / (1.035 * l0 x_1) ^ 2 + 17e-3 ^ 2 * (1.035 * l0 x_1) ^ 2 * ww x_1 * va q m s (g x_1 x)) / 2 + 17e-3 ^ 2 / 2 * ∑ i, 5 * ww i * (1.035 * l0 i * b i) ^ 2 ≤ 0.26959
  rw [←Equiv.sum_comp (rk x)] at M
  --> M : ∑ i, (∑ k, 1.035 * l0 k * b k * vv k ((rk x) i)) ^ 2 ≤ ∑ k, 5 * ww k * (1.035 * l0 k * b k) ^ 2
  simp only [b] at M T
  --> M : ∑ x_1, (∑ x_2, 1.035 * l0 x_2 * (q (g x_2 x) ^ 2 * m (g x_2 x) - gap x_2 x / (1.035 * l0 x_2)) * vv x_2 ((rk x) x_1)) ^ 2 ≤ ∑ x_1, 5 * ww x_1 * (1.035 * l0 x_1 * (q (g x_1 x) ^ 2 * m (g x_1 x) - gap x_1 x / (1.035 * l0 x_1))) ^ 2
  --> T : … + 17e-3 ^ 2 / 2 * ∑ x_1, 5 * ww x_1 * (1.035 * l0 x_1 * (q (g x_1 x) ^ 2 * m (g x_1 x) - gap x_1 x / (1.035 * l0 x_1))) ^ 2 ≤ 0.26959
  have:∑d:Di,(0:ℝ)^2=0:=by simp
  have K {a b c z:ℝ} (_:a ≤ b) (_:c+0.017^2/2*b ≤ 0.26959) (_:z=0):VV x+(C+0.008501+c)-VV x+0.017^2*a/2 ≤ VV x+(C+0.2781)-VV x+z/2:=by
    rename_i h1 h2 h3
    --> h1 : a ≤ b;  h2 : c + 17e-3 ^ 2 / 2 * b ≤ 0.26959;  h3 : z = 0
    norm_num at h2 ⊢
    --> h2 : c + 289 / 2000000 * b ≤ 26959 / 100000
    --> ⊢ C + 8501 / 1000000 + c + 289 / 1000000 * a / 2 ≤ C + 2781 / 10000 + z / 2
    linarith only [h1,h2,h3]
  exact K M T this
def SC (A:X→Di→ℝ) := {E|∃f:X→ℂ,Sm f ∧ HasCompactSupport f ∧ Pauli 5 (fun x=>(f x).re) ∧ Pauli 5 (fun x=>(f x).im) ∧ (∫x,‖f x‖^2)=1 ∧ E=∫x,en A VV f x}
def SR := MM.energy '' {f|MM.IsState f}
lemma qe : quantity=sInf (SC AS)-sInf SR := by
  have:(0.017:ℝ)*((5:ℕ)-(10:ℕ)/2)=0:=by norm_num
  rw [quantity,energyInField,this,add_zero]
  --> ⊢ ((molecule 10 5 nuclei).magneticEnergy fun r => !₂[-17e-3 * r.ofLp 1 / 2, 17e-3 * r.ofLp 0 / 2, 0]) - (molecule 10 5 nuclei).groundEnergy = sInf (SC AS) - sInf SR
  simp only [SC,en,Fintype.sum_prod_type,Particles.magneticEnergy,Particles.groundEnergy,SR,MM,VV,molecule,mul_one,ee,AS]
lemma shift {A f} (g:Good f) (a:∀d,Continuous fun x=>A x d) (C:ℝ) : ∫x,en A (fun x=>VV x+C) f x=(∫x,en A VV f x)+C*∫x,‖f x‖^2 := by
  have i:Integrable (en A VV f):=by simpa using g.i a (continuous_const (y:=0))
  rw [←integral_const_mul,←integral_add i ((i2 g.s g.c).const_mul C)]
  --> ⊢ ∫ (x : X), en A (fun x => VV x + C) f x = ∫ (a : X), en A VV f a + C * ‖f a‖ ^ 2
  congr 1;ext x;simp only [en];/-> x : X  ⊢ ∑ d, ‖(fderiv ℝ f x) (ee d) + Complex.I * ↑(A x d) * f x‖ ^ 2 / 2 + (VV x + C) * ‖f x‖ ^ 2 = ∑ d, ‖(fderiv ℝ f x) (ee d) + Complex.I * ↑(A x d) * f x‖ ^ 2 / 2 + VV x * ‖f x‖ ^ 2 + C * ‖f x‖ ^ 2 -/ ring
lemma junk {A f} (a:∀d,Continuous fun x=>A x d) (s:Sm f) (c:HasCompactSupport f) (h:¬Integrable fun x=>VV x*‖f x‖^2) : ∫x,en A VV f x=0 :=
  integral_undef fun i=>h ((i.sub (ien a (continuous_const (y:=0)) s c)).congr (.of_forall fun x=>by simp [en]))
lemma Good.re {f} (g:Good f) : Pauli 5 fun x=>(f x).re := fun i j a b x=>by simp [g.p i j a b]
lemma Good.im {f} (g:Good f) : Pauli 5 fun x=>(f x).im := fun i j a b x=>by simp [g.p i j a b]
lemma ens {f} (s:Sm f) (A) (t:ℝ) : ∫x,en A VV (fun x=>t*f x) x=t^2*∫x,en A VV f x := by
  rw [←integral_const_mul];congr 1;ext x
  --> x : X  ⊢ en A VV (fun x => ↑t * f x) x = t ^ 2 * en A VV f x
  simp only [en,mul_add,Finset.mul_sum,fderiv_const_mul (s.differentiable (by simp) x),ContinuousLinearMap.smul_apply,smul_eq_mul]
  --> ⊢ ∑ x_1, ‖↑t * (fderiv ℝ f x) (ee x_1) + Complex.I * ↑(A x x_1) * (↑t * f x)‖ ^ 2 / 2 + VV x * ‖↑t * f x‖ ^ 2 = ∑ i, t ^ 2 * (‖(fderiv ℝ f x) (ee i) + Complex.I * ↑(A x i) * f x‖ ^ 2 / 2) + t ^ 2 * (VV x * ‖f x‖ ^ 2)
  congr 1
  --> ⊢ ∑ x_1, ‖↑t * (fderiv ℝ f x) (ee x_1) + Complex.I * ↑(A x x_1) * (↑t * f x)‖ ^ 2 / 2 = ∑ i, t ^ 2 * (‖(fderiv ℝ f x) (ee i) + Complex.I * ↑(A x i) * f x‖ ^ 2 / 2)
  · refine Finset.sum_congr rfl fun d _=>?_
    --> d : Di;  x✝ : d ∈ Finset.univ
    --> ⊢ ‖↑t * (fderiv ℝ f x) (ee d) + Complex.I * ↑(A x d) * (↑t * f x)‖ ^ 2 / 2 = t ^ 2 * (‖(fderiv ℝ f x) (ee d) + Complex.I * ↑(A x d) * f x‖ ^ 2 / 2)
    cx;/-> ⊢ ((t * ((fderiv ℝ f x) (ee d)).re + (0 - A x d * (t * (f x).im))) ^ 2 + (t * ((fderiv ℝ f x) (ee d)).im + A x d * (t * (f x).re)) ^ 2) / 2 = t ^ 2 * (((((fderiv ℝ f x) (ee d)).re + (0 - A x d * (f x).im)) ^ 2 + (((fderiv ℝ f x) (ee d)).im + A x d * (f x).re) ^ 2) / 2) -/ ring
  --> ⊢ VV x * ‖↑t * f x‖ ^ 2 = t ^ 2 * (VV x * ‖f x‖ ^ 2)
  · cx;/-> ⊢ VV x * ((t * (f x).re) ^ 2 + (t * (f x).im) ^ 2) = t ^ 2 * (VV x * ((f x).re ^ 2 + (f x).im ^ 2)) -/ ring
lemma nor {f:X→ℂ} (s:Sm f) (c:HasCompactSupport f) : (∀x,f x=0) ∨ ∃t:ℝ,0< t^2 ∧ t^2*∫x,‖f x‖^2=1 := by
  refine or_iff_not_imp_left.2 fun h=>?_
  --> h : ¬∀ (x : X), f x = 0  ⊢ ∃ t, 0 < t ^ 2 ∧ t ^ 2 * ∫ (x : X), ‖f x‖ ^ 2 = 1
  obtain ⟨x,h⟩:=not_forall.1 h
  --> x : X;  h : ¬f x = 0
  have p:0<∫x,‖f x‖^2:=integral_pos_of_integrable_nonneg_nonzero (x:=x) (s.continuous.norm.pow 2) (i2 s c) (fun _=>sq_nonneg _) (by simpa)
  exact ⟨(√(∫x,‖f x‖^2))⁻¹,by positivity,by rw [inv_pow,Real.sq_sqrt p.le,inv_mul_cancel₀ p.ne']⟩
lemma e0 {f:X→ℝ} (s:Sm f) : MM.energy f=∫x,en (fun _ _=>0) VV (fun x=>f x) x := by simp [ere,enr s]
lemma sr {f:X→ℝ} (s:Sm f) : Sm fun x=>(f x:ℂ) := sof.comp s
lemma cr {f:X→ℝ} (c:HasCompactSupport f) : HasCompactSupport fun x=>(f x:ℂ) := c.comp_left Complex.ofReal_zero
lemma rb {E} (h:E∈lowerBounds SR) {f:X→ℝ} (s:Sm f) (c:HasCompactSupport f) (p:Pauli 5 f) : E*∫x,‖(f x:ℂ)‖^2≤∫x,en (fun _ _=>0) VV (fun x=>f x) x := by
  rcases nor (sr s) (cr c) with z|⟨t,tp,n⟩
  --> z : ∀ (x : X), ↑(f x) = 0
  · simp only [z];/-> ⊢ E * ∫ (x : X), ‖0‖ ^ 2 ≤ ∫ (x : X), en (fun x x_1 => 0) VV (fun x => 0) x -/ simp [en]
  --> t : ℝ;  tp : 0 < t ^ 2;  n : t ^ 2 * ∫ (x : X), ‖↑(f x)‖ ^ 2 = 1
  have S:Sm fun x=>t*f x:=contDiff_const.mul s
  have:=h ⟨fun x=>t*f x,⟨S,c.mul_left,fun i j a b x=>by simp [p i j a b],by simpa [mul_pow,integral_const_mul] using n⟩,rfl⟩
  --> this : E ≤ MM.energy fun x => t * f x
  simp only [e0 S,Complex.ofReal_mul,ens (sr s)] at this
  --> this : E ≤ t ^ 2 * ∫ (x : X), en (fun x x_1 => 0) VV (fun x => ↑(f x)) x
  apply le_of_mul_le_mul_left _ tp
  --> ⊢ t ^ 2 * (E * ∫ (x : X), ‖↑(f x)‖ ^ 2) ≤ t ^ 2 * ∫ (x : X), en (fun x x_1 => 0) VV (fun x => ↑(f x)) x
  rwa [mul_left_comm,n,mul_one]
lemma dir1 {E} (h:E∈lowerBounds SR) : E-0.50631∈lowerBounds (SC AS) := by
  have P {f:X→ℂ} (s:Sm f) (c:HasCompactSupport f):(Sm fun x=>(f x).re) ∧ (Sm fun x=>(f x).im) ∧ (HasCompactSupport fun x=>(f x).re) ∧ HasCompactSupport fun x=>(f x).im:=⟨Complex.reCLM.contDiff.comp s,Complex.imCLM.contDiff.comp s,c.comp_left Complex.zero_re,c.comp_left Complex.zero_im⟩
  have c0 (d:Di):Continuous fun _:X=>(0:ℝ):=continuous_const
  --> c0 : ∀ (d : Di), Continuous fun x => 0
  have L:Low (fun _ _=>0) fun _=> -E:=by
    refine ⟨c0,continuous_const,fun f g=>?_⟩
    --> f : X → ℂ;  g : Good f  ⊢ 0 ≤ ∫ (x : X), en (fun x x_1 => 0) (fun x => VV x + -E) f x
    obtain ⟨s1,s2,c1,c2⟩:=P g.s g.c
    --> s1 : ContDiff ℝ ↑⊤ fun x => (f x).re;  s2 : ContDiff ℝ ↑⊤ fun x => (f x).im
    --> c1 : HasCompactSupport fun x => (f x).re;  c2 : HasCompactSupport fun x => (f x).im
    have G {u:X→ℝ} (s:Sm u) (c:HasCompactSupport u) (p:Pauli 5 u) (b:∀x,|u x|≤‖f x‖):Good fun x=>u x:=by
      have:=s.continuous
      --> this : Continuous u
      refine ⟨sr s,cr c,fun i j a b x=>by simp [p i j a b],g.v.mono (Measurable.aestronglyMeasurable (by fun_prop)) (.of_forall fun x=>?_)⟩
      --> x : X  ⊢ ‖VV x * ‖↑(u x)‖ ^ 2‖ ≤ ‖VV x * ‖f x‖ ^ 2‖
      simp only [norm_mul,norm_pow,norm_norm,Complex.norm_real];gcongr;/-> ⊢ ‖u x‖ ≤ ‖f x‖ -/ exact b x
    have g1:=G s1 c1 g.re fun _=>Complex.abs_re_le_norm _
    --> g1 : Good fun x => ↑(f x).re
    have g2:=G s2 c2 g.im fun _=>Complex.abs_im_le_norm _
    --> g2 : Good fun x => ↑(f x).im
    have:=integral_add (g1.i c0 (continuous_const (y:= -E))) (g2.i c0 (continuous_const (y:= -E)))
    --> this : ∫ (a : X), en (fun x d => 0) (fun x => VV x + -E) (fun x => ↑(f x).re) a + en (fun x d => 0) (fun x => VV x + -E) (fun x => ↑(f x).im) a = (∫ (a : X), en (fun x d => 0) (fun x => VV x + -E) (fun x => ↑(f x).re) a) + ∫ (a : X), en (fun x d => 0) (fun x => VV x + -E) (fun x => ↑(f x).im) a
    rw [shift g1 c0,shift g2 c0] at this
    --> this : … = ((∫ (x : X), en (fun x d => 0) VV (fun x => ↑(f x).re) x) + -E * ∫ (x : X), ‖↑(f x).re‖ ^ 2) + ((∫ (x : X), en (fun x d => 0) VV (fun x => ↑(f x).im) x) + -E * ∫ (x : X), ‖↑(f x).im‖ ^ 2)
    refine le_of_le_of_eq (by linarith [rb h s1 c1 g.re,rb h s2 c2 g.im]) (this.symm.trans (integral_congr_ae (.of_forall fun x=>?_)))
    --> x : X
    --> ⊢ (fun a => en (fun x d => 0) (fun x => VV x + -E) (fun x => ↑(f x).re) a + en (fun x d => 0) (fun x => VV x + -E) (fun x => ↑(f x).im) a) x = …
    have a (d):D (fun x=>(f x).re) x d=(fderiv ℝ f x (ee d)).re:=(ld s1 x _).unique (Complex.reCLM.hasFDerivAt.comp_hasDerivAt _ (ld g.s x _))
    have b (d):D (fun x=>(f x).im) x d=(fderiv ℝ f x (ee d)).im:=(ld s2 x _).unique (Complex.imCLM.hasFDerivAt.comp_hasDerivAt _ (ld g.s x _))
    simp only [enr s1,enr s2,er,a,b];simp [en,ns,add_div,Finset.sum_add_distrib];/-> ⊢ ∑ x_1, ((fderiv ℝ f x) (ee x_1)).re ^ 2 / 2 + VV x * (f x).re ^ 2 + -(E * (f x).re ^ 2) + (∑ x_1, ((fderiv ℝ f x) (ee x_1)).im ^ 2 / 2 + VV x * (f x).im ^ 2 + -(E * (f x).im ^ 2)) = ∑ x_1, ((fderiv ℝ f x) (ee x_1)).re ^ 2 / 2 + ∑ x_1, ((fderiv ℝ f x) (ee x_1)).im ^ 2 / 2 + (VV x + -E) * ((f x).re ^ 2 + (f x).im ^ 2) -/ ring
  --> L : Low (fun x x_1 => 0) fun x => -E
  rintro _ ⟨f,s,c,p,q,n,rfl⟩
  --> f : X → ℂ;  s : ContDiff ℝ (↑⊤) f;  c : HasCompactSupport f;  p : Pauli 5 fun x => (f x).re
  --> q : Pauli 5 fun x => (f x).im;  n : ∫ (x : X), ‖f x‖ ^ 2 = 1  ⊢ E - 0.50631 ≤ ∫ (x : X), en AS VV f x
  by_cases i:Integrable fun x=>VV x*‖f x‖^2
  --> i : Integrable (fun x => VV x * ‖f x‖ ^ 2) volume
  · have g:Good f:=⟨s,c,fun i j a b x=>Complex.ext (p i j a b x) (q i j a b x),i⟩
    have:=(lower L).p f g
    --> this : 0 ≤ ∫ (x : X), en AS (fun x => VV x + (-E + 0.50631)) f x
    rw [shift g cS,n] at this;/-> this : 0 ≤ (∫ (x : X), en AS VV f x) + (-E + 0.50631) * 1 -/ linarith
  --> i : ¬Integrable (fun x => VV x * ‖f x‖ ^ 2) volume
  rw [junk cS s c i]
  --> ⊢ E - 0.50631 ≤ 0
  by_contra k
  --> k : ¬E - 0.50631 ≤ 0  ⊢ False
  have G {u:X→ℝ} (s:Sm u) (c:HasCompactSupport u) (p:Pauli 5 u):Integrable fun x=>VV x*‖(u x:ℂ)‖^2:=by
    rcases nor (sr s) (cr c) with z|⟨t,tp,n⟩
    --> z : ∀ (x : X), ↑(u x) = 0
    · simp only [z];/-> ⊢ Integrable (fun x => VV x * ‖0‖ ^ 2) volume -/ simp
    --> t : ℝ;  tp : 0 < t ^ 2;  n : t ^ 2 * ∫ (x : X), ‖↑(u x)‖ ^ 2 = 1
    by_contra j
    --> j : ¬Integrable (fun x => VV x * ‖↑(u x)‖ ^ 2) volume  ⊢ False
    have:=mul_le_mul_of_nonneg_left (rb h s c p) tp.le
    --> this : t ^ 2 * (E * ∫ (x : X), ‖↑(u x)‖ ^ 2) ≤ t ^ 2 * ∫ (x : X), en (fun x x_1 => 0) VV (fun x => ↑(u x)) x
    rw [junk c0 (sr s) (cr c) j,mul_left_comm,n] at this;/-> this : E * 1 ≤ t ^ 2 * 0 -/ linarith
  obtain ⟨s1,s2,c1,c2⟩:=P s c
  --> s1 : ContDiff ℝ ↑⊤ fun x => (f x).re;  s2 : ContDiff ℝ ↑⊤ fun x => (f x).im
  --> c1 : HasCompactSupport fun x => (f x).re;  c2 : HasCompactSupport fun x => (f x).im
  exact i (((G s1 c1 p).add (G s2 c2 q)).congr (.of_forall fun x=>by simp only [Pi.add_apply];cx;/-> x : X  ⊢ VV x * ((f x).re ^ 2 + 0 ^ 2) + VV x * ((f x).im ^ 2 + 0 ^ 2) = VV x * ((f x).re ^ 2 + (f x).im ^ 2) -/ ring))
lemma dir2 {E} (h:E∈lowerBounds (SC AS)) : E-0.2781∈lowerBounds SR := by
  have c0 (d:Di):Continuous fun _:X=>(0:ℝ):=continuous_const
  --> c0 : ∀ (d : Di), Continuous fun x => 0
  have L:Low AS fun _=> -E:=by
    refine ⟨cS,continuous_const,fun f g=>?_⟩
    --> f : X → ℂ;  g : Good f  ⊢ 0 ≤ ∫ (x : X), en AS (fun x => VV x + -E) f x
    rcases nor g.s g.c with z|⟨t,tp,n⟩
    --> z : ∀ (x : X), f x = 0
    · obtain rfl:f=fun _=>0:=funext z
      --> g : Good fun x => 0;  z : ∀ (x : X), (fun x => 0) x = 0
      --> ⊢ 0 ≤ ∫ (x : X), en AS (fun x => VV x + -E) (fun x => 0) x
      simp [en]
    --> t : ℝ;  tp : 0 < t ^ 2;  n : t ^ 2 * ∫ (x : X), ‖f x‖ ^ 2 = 1
    have G:=g.mul (F:=fun _=>t) contDiff_const fun _ _=>rfl
    --> G : Good fun x => ↑t * f x
    have:=h ⟨_,G.s,G.c,G.re,G.im,by simpa [mul_pow,integral_const_mul] using n,rfl⟩
    --> this : E ≤ ∫ (x : X), en AS VV (fun x => ↑t * f x) x
    rw [ens g.s] at this
    --> this : E ≤ t ^ 2 * ∫ (x : X), en AS VV f x
    rw [shift g cS];refine nonneg_of_mul_nonneg_right ?_ tp
    --> ⊢ 0 ≤ t ^ 2 * ((∫ (x : X), en AS VV f x) + -E * ∫ (x : X), ‖f x‖ ^ 2)
    rw [mul_add,mul_left_comm,n];/-> ⊢ 0 ≤ (t ^ 2 * ∫ (x : X), en AS VV f x) + -E * 1 -/ linarith
  --> L : Low AS fun x => -E
  rintro _ ⟨f,⟨s,c,p,n⟩,rfl⟩
  --> f : (Fin 10 → Space) → ℝ;  s : ContDiff ℝ (↑⊤) f;  c : HasCompactSupport f;  p : MM.Allowed f
  --> n : ∫ (x : Fin 10 → Space), f x ^ 2 = 1  ⊢ E - 0.2781 ≤ MM.energy f
  have n':∫x,‖(f x:ℂ)‖^2=1:=by simpa using n
  rw [e0 s]
  --> ⊢ E - 0.2781 ≤ ∫ (x : X), en (fun x x_1 => 0) VV (fun x => ↑(f x)) x
  by_cases i:Integrable fun x=>VV x*‖(f x:ℂ)‖^2
  --> i : Integrable (fun x => VV x * ‖↑(f x)‖ ^ 2) volume
  · have g:Good fun x=>f x:=⟨sr s,cr c,fun i j a b x=>by simp [p i j a b],i⟩
    have:=upper L s g
    --> this : 0 ≤ ∫ (x : X), en (fun x x_1 => 0) (fun x => VV x + (-E + 0.2781)) (fun x => ↑(f x)) x
    rw [shift g c0,n'] at this;/-> this : 0 ≤ (∫ (x : X), en (fun x d => 0) VV (fun x => ↑(f x)) x) + (-E + 0.2781) * 1 -/ linarith
  --> i : ¬Integrable (fun x => VV x * ‖↑(f x)‖ ^ 2) volume
  have:=h ⟨_,sr s,cr c,p,by simp [Pauli],n',rfl⟩
  --> this : E ≤ ∫ (x : X), en AS VV (fun x => ↑(f x)) x
  rw [junk cS (sr s) (cr c) i] at this
  --> this : E ≤ 0
  rw [junk c0 (sr s) (cr c) i];/-> ⊢ E - 0.2781 ≤ 0 -/ linarith
lemma fin : -0.50631≤ quantity ∧ quantity≤0.2781 := by
  have k {S T:Set ℝ} {a b:ℝ} (p:0≤ a) (h:∀{E},E∈lowerBounds S→E-a∈lowerBounds T) (j:∀{E},E∈lowerBounds T→E-b∈lowerBounds S):sInf S-a≤ sInf T:=by
    rcases T.eq_empty_or_nonempty with rfl|n
    --> h : ∀ {E : ℝ}, E ∈ lowerBounds S → E - a ∈ lowerBounds ∅
    --> j : ∀ {E : ℝ}, E ∈ lowerBounds ∅ → E - b ∈ lowerBounds S  ⊢ sInf S - a ≤ sInf ∅
    · have:S=∅:=Set.eq_empty_of_forall_notMem fun x m=>by have:=j (E:=x+b+1) (by simp) m;/-> x : ℝ;  m : x ∈ S;  this : x + b + 1 - b ≤ x  ⊢ False -/ linarith
      simpa [this]
    --> n : T.Nonempty
    by_cases B:BddBelow S
    --> B : BddBelow S
    · exact le_csInf n (h fun _ m=>csInf_le B m)
    --> B : ¬BddBelow S
    rw [Real.sInf_of_not_bddBelow B,Real.sInf_of_not_bddBelow (s:=T) fun ⟨_,e⟩=>B ⟨_,j e⟩];/-> ⊢ 0 - a ≤ 0 -/ linarith
  have:=k (by norm_num) @dir1 @dir2
  --> this : sInf SR - 0.50631 ≤ sInf (SC AS)
  have:=k (by norm_num) @dir2 @dir1
  --> this : sInf (SC AS) - 0.2781 ≤ sInf SR
  rw [qe];/-> ⊢ -0.50631 ≤ sInf (SC AS) - sInf SR ∧ sInf (SC AS) - sInf SR ≤ 0.2781 -/ constructor <;> linarith
theorem main : Facts → Claim (-0.50631) ∧ ¬Claim (0.278101) :=
  fun _=>⟨fin.1,fun h=>by unfold Claim at h;/-> h : 0.278101 ≤ quantity  ⊢ False -/ linarith [fin.2]⟩
```
